# Energy of the cluster Li₃H₃ in a distorted geometry: bounds proved in Lean

## Problem

I want rigorous lower and upper bounds on the ground-state energy of the cluster Li₃H₃ in a distorted geometry, in hartree. It has 12 electrons, whose total spin is free. The Hamiltonian is the nonrelativistic Coulomb one, with fixed point nuclei, and the energy includes their repulsion. The Lean file below gives their positions in bohr.

## Result

The exact value is between -40.3449 and -24.0016. The bounds differ by 41% of the size of the lower one.

## The claim in Lean 4

```lean
import Mathlib

open MeasureTheory

abbrev Space := EuclideanSpace ℝ (Fin 3)

/-- `N` quantum particles: their masses, their potential energy, and a condition on their wave function. -/
structure Particles (N : ℕ) where
  mass : Fin N → ℝ
  potential : (Fin N → Space) → ℝ
  Allowed : ((Fin N → Space) → ℝ) → Prop

def Particles.IsState {N : ℕ} (S : Particles N) (ψ : (Fin N → Space) → ℝ) : Prop :=
  ContDiff ℝ (⊤ : ℕ∞) ψ ∧ HasCompactSupport ψ ∧ S.Allowed ψ ∧ ∫ x, ψ x ^ 2 = 1

noncomputable def kinetic {N : ℕ} (mass : Fin N → ℝ) (ψ : (Fin N → Space) → ℝ)
    (x : Fin N → Space) : ℝ :=
  ∑ i, ∑ k, fderiv ℝ ψ x (Pi.single i (EuclideanSpace.single k 1)) ^ 2 / (2 * mass i)

noncomputable def Particles.energy {N : ℕ} (S : Particles N) (ψ : (Fin N → Space) → ℝ) : ℝ :=
  ∫ x, (kinetic S.mass ψ x + S.potential x * ψ x ^ 2)

noncomputable def Particles.groundEnergy {N : ℕ} (S : Particles N) : ℝ :=
  sInf (S.energy '' {ψ | S.IsState ψ})

/-- The Pauli principle for electrons, of which the first `up` have spin up and the rest spin down. -/
def Pauli {N : ℕ} (up : ℕ) (ψ : (Fin N → Space) → ℝ) : Prop :=
  ∀ i j : Fin N, i ≠ j → (i.val < up ↔ j.val < up) → ∀ x, ψ (x ∘ Equiv.swap i j) = -ψ x

/-- The Coulomb energy of electrons at `x`, among nuclei given as (charge, position). -/
noncomputable def coulomb {N : ℕ} (nuclei : List (ℝ × Space)) (x : Fin N → Space) : ℝ :=
  ∑ i, ((∑ j ∈ Finset.Iio i, 1 / ‖x i - x j‖) - (nuclei.map fun n => n.1 / ‖x i - n.2‖).sum)

/-- The Coulomb repulsion of the nuclei, with each pair counted once. -/
noncomputable def nuclearRepulsion : List (ℝ × Space) → ℝ
  | [] => 0
  | n :: rest => (rest.map fun m => n.1 * m.1 / ‖n.2 - m.2‖).sum + nuclearRepulsion rest

/-- `N` electrons, `up` of them with spin up, among fixed nuclei. -/
noncomputable def molecule (N up : ℕ) (nuclei : List (ℝ × Space)) : Particles N where
  mass _ := 1
  potential x := coulomb nuclei x + nuclearRepulsion nuclei
  Allowed := Pauli up

/-- The same particles, with a further condition on their wave function. -/
def Particles.restrict {N : ℕ} (S : Particles N) (P : ((Fin N → Space) → ℝ) → Prop) : Particles N :=
  { S with Allowed := fun ψ => S.Allowed ψ ∧ P ψ }

/-- The same particles, with `V` added to their potential energy. -/
def Particles.perturb {N : ℕ} (S : Particles N) (V : (Fin N → Space) → ℝ) : Particles N :=
  { S with potential := fun x => S.potential x + V x }

/-- The energy levels, by the min-max principle. They are counted from 0, with multiplicity. -/
noncomputable def Particles.level {N : ℕ} (S : Particles N) (k : ℕ) : ℝ :=
  sInf {E | ∃ ψ : Fin (k + 1) → (Fin N → Space) → ℝ, ∀ c : Fin (k + 1) → ℝ, ∑ a, c a ^ 2 = 1 →
    S.IsState (∑ a, c a • ψ a) ∧ S.energy (∑ a, c a • ψ a) ≤ E}

noncomputable def mean {N : ℕ} (f ψ : (Fin N → Space) → ℝ) : ℝ :=
  ∫ x, f x * ψ x ^ 2

/-- The value of `A` in the ground state, or its least value if there are several: the lower limit of
`A ψ` as the energy of `ψ` tends to the lowest. -/
noncomputable def Particles.groundValue {N : ℕ} (S : Particles N) (A : ((Fin N → Space) → ℝ) → ℝ) : ℝ :=
  sSup {a | ∃ ε > 0, ∀ ψ, S.IsState ψ → S.energy ψ ≤ S.groundEnergy + ε → a ≤ A ψ}

noncomputable def nuclei : List (ℝ × Space) :=
  [(3, !₂[2.209, -1.043, -0.266]), (3, !₂[-0.002, 2.922, 3.861]), (3, !₂[-1.925, -2.156, 1.34]),
   (1, !₂[-1.284, 1.74, -6.76]), (1, !₂[-0.255, 2.804, -6.77]), (1, !₂[0.692, -3.714, -1.273])]

noncomputable def quantity : ℝ :=
  (molecule 12 6 nuclei).groundEnergy

def Claim (bound : ℝ) : Prop :=
  bound ≤ quantity
```

## Numerical facts

These assertions were checked in ball arithmetic. The proof assumes them, as the proposition `Facts` about exact real numbers, with their definitions in the namespace `Numerics`. A body of `...` stands for an array in the certificate.

```python
def pb(A:Nat)->Real: ...
def pc(A:Nat)->Real: ...
def pe(A:Nat)->Real: ...
def qq(A:Nat)->Real: ...
def wc(A:Nat)->Real: ...
def wa(A:Nat)->Real: ...
def tt(i:Nat)->Real: ...
def UU(A:Nat,i:Nat)->Real: ...
def ix(A:Nat,B:Nat,i:Nat)->Nat: ...
def eps()->Real: ...
def ex(a:Nat)->Real: ...
def YY(a:Nat,k:Nat)->Real: ...
def C0(i:Nat,a:Nat)->Real: ...
def XX(A:Nat,k:Nat)->Real: return (2.209 if k==0 else -1.043 if k==1 else -0.266) if A==0 else (-0.002 if k==0 else 2.922 if k==1 else 3.861) if A==1 else (-1.925 if k==0 else -2.156 if k==1 else 1.34) if A==2 else (-1.284 if k==0 else 1.74 if k==1 else -6.76) if A==3 else (-0.255 if k==0 else 2.804 if k==1 else -6.77) if A==4 else (0.692 if k==0 else -3.714 if k==1 else -1.273)
def ZZ(A:Nat)->Real: return 3 if A<3 else 1
def dd(A:Nat,B:Nat)->Real: return sqrt(sum((XX(A,k)-XX(B,k))**2 for k in range(3)))
def ww(r:Real)->Real: return sum(wc(k)*exp(-wa(k)*r**2) for k in range(5))
def DD(A:Nat,r:Real)->Real: return 1+pb(A)*r+pc(A)*r**2+pe(A)*r**6
def uu(A:Nat,r:Real,s:Real)->Real: return qq(A)*ww(s)-ZZ(A)*((pb(A)+pc(A)*s+pe(A)*s**5)/DD(A,r)+(pb(A)+2*pc(A)*s+6*pe(A)*s**5)/(2*DD(A,r)**2))
def ul(A:Nat,i:Nat)->Real: return uu(A,tt(i),tt(i+1)) if i<40000 else -(ZZ(A)*(4/tt(i)))
def nn()->Real: return sum(ZZ(A)*ZZ(B)/dd(A,B) if A<B else 0 for A in range(6) for B in range(6))
assert all(0<pb(A) and 0<pc(A) and 0<pe(A) and 0<qq(A) for A in range(6))
assert all(0<wc(k) and 0<wa(k) for k in range(5))
assert tt(0)==0 and 0<tt(40000) and sum(wc(k)/wa(k) for k in range(5))<=tt(40000)
assert all(0<=tt(i) for i in range(40001))
assert all(ww(tt(i))*tt(i+1)<=1 for i in range(40000))
assert all(UU(A,i)<=ul(A,i) for A in range(6) for i in range(40001))
assert all(UU(A,i)<=UU(A,i+1) for A in range(6) for i in range(40000))
assert all(ix(A,B,i)<40001 and (ix(A,B,i)==i or (i<40000 and tt(ix(A,B,i))+tt(i+1)<=dd(A,B))) for A in range(6) for B in range(6) for i in range(40001))
assert all(eps()<=sum(ul(A,i) if B==A else UU(B,ix(A,B,i)) for B in range(6))-sum(ZZ(B)/DD(B,tt(ix(A,B,i))) for B in range(6))**2/2 for A in range(6) for i in range(40001))
assert -40.3449<=12*eps()-6*ww(0)-sum(qq(A)*qq(B)*ww(0 if A==B else dd(A,B)) for A in range(6) for B in range(6))/2+nn()
def pp(a:Nat,b:Nat)->Real: return ex(a)+ex(b)
def PP(a:Nat,b:Nat,k:Nat)->Real: return (ex(a)*YY(a,k)+ex(b)*YY(b,k))/pp(a,b)
def ms(r:Real)->Real: return sqrt(pi/r)**3
def KK(a:Nat,b:Nat)->Real: return exp(-(ex(a)*ex(b)/pp(a,b))*sum((YY(a,k)-YY(b,k))**2 for k in range(3)))
@table(44,44)
def SS(a:Nat,b:Nat)->Real: return KK(a,b)*ms(pp(a,b))
@table(7,6,44)
def CG(k:Nat,i:Nat,a:Nat)->Real: return C0(i,a) if k==0 else CG(k-1,i,a) if i<k else CG(k-1,i,a)-sum(CG(k-1,i,b)*CG(k-1,k-1,c)*SS(b,c) for b in range(44) for c in range(44))/sum(CG(k-1,k-1,b)*CG(k-1,k-1,c)*SS(b,c) for b in range(44) for c in range(44))*CG(k-1,k-1,a)
def GG(k:Nat,i:Nat,j:Nat)->Real: return sum(CG(k,i,a)*CG(k,j,b)*SS(a,b) for a in range(44) for b in range(44))
@table(6,44)
def CC(i:Nat,a:Nat)->Real: return CG(6,i,a)/sqrt(GG(6,i,i))
@table(6,6,44,44)
def RR(i:Nat,j:Nat,a:Nat,b:Nat)->Real: return CC(i,a)*CC(j,b)*KK(a,b)
def BB(r:Real,s:Real)->Real: return 2/sqrt(pi)*(r*boys(0,r**2*s))
def sb(r:Real,s:Real)->Real: return s*sqrt(r)/sqrt(r+s**2)
@table(44,44,44,44)
def EE(a:Nat,b:Nat,c:Nat,d:Nat)->Real: return ms(pp(c,d))*(ms(pp(a,b))*BB(sb(pp(a,b),sqrt(pp(c,d))),sum((PP(a,b,k)-PP(c,d,k))**2 for k in range(3))))
def JJ(i:Nat,j:Nat,k:Nat,l:Nat)->Real: return sum(RR(i,j,a,b)*sum(RR(k,l,c,d)*EE(a,b,c,d) for c in range(44) for d in range(44)) for a in range(44) for b in range(44))
def TT(i:Nat,k:Nat)->Real: return sum(RR(i,i,a,b)*(4*ex(a)*ex(b))*(ms(pp(a,b))*(1/(2*pp(a,b))+(PP(a,b,k)-YY(a,k))*(PP(a,b,k)-YY(b,k)))) for a in range(44) for b in range(44))
def VV(i:Nat,A:Nat)->Real: return sum(RR(i,i,a,b)*(ms(pp(a,b))*BB(sqrt(pp(a,b)),sum((PP(a,b,k)-XX(A,k))**2 for k in range(3)))) for a in range(44) for b in range(44))
assert all(0<ex(a) for a in range(44))
assert all(0<GG(k,i,i) for k in range(7) for i in range(6))
assert sum(TT(i%6,k) for k in range(3) for i in range(12))/2-sum(ZZ(A)*sum(VV(i%6,A) for i in range(12)) for A in range(6))+sum(0 if i==j else JJ(i%6,i%6,j%6,j%6)-(JJ(i%6,j%6,j%6,i%6) if i//6==j//6 else 0) for i in range(12) for j in range(12))/2+nn()<-24.0016
```

## Proof

Comments that start with `-->` or `/->` are Lean's own output: what is new in the first goal and its hypotheses before the next tactic, apart from very long entries. In them, … is a subterm that hasn't changed since that goal or hypothesis was last shown.

```lean
noncomputable section
open Numerics Real Finset
abbrev Cf := Fin 12 → Space
def vc (P:ℕ→ℝ):Space := WithLp.toLp 2 fun k=>P k
lemma ns (y:Space):‖y‖^2=∑k,y k^2 := by simp [EuclideanSpace.norm_sq_eq]
lemma nv (P Q):∑k∈range 3,(P k-Q k)^2=‖vc P-vc Q‖^2 := by rw [ns,sum_range];rfl
def ga (a:ℝ) (P y:Space) := exp (-a*‖y-P‖^2)
lemma gp (a P y):ga a P y=∏k,exp (-a*(y k-P k)^2) := by rw [ga,ns,mul_sum,exp_sum];rfl
lemma ip (f:Fin 3→ℝ→ℝ):∫y:Space,∏k,f k (y k)=∏k,∫t,f k t := by
  rw [←integral_fintype_prod_volume_eq_prod]
  exact (EuclideanSpace.volume_preserving_symm_measurableEquiv_toLp (Fin 3)).integral_comp' (fun y=>∏k,f k (y k))
def HI {α} [MeasureSpace α] (f:α→ℝ) (v:ℝ) := Integrable f ∧ ∫x,f x=v
section
variable {α:Type} [MeasureSpace α] {f g:α→ℝ} {u v:ℝ}
lemma HI.mul (h:HI f u) (c):HI (fun x=>c*f x) (c*u) := ⟨h.1.const_mul c,by rw [integral_const_mul,h.2]⟩
lemma HI.div (h:HI f u) (c):HI (fun x=>f x/c) (u/c) := ⟨h.1.div_const c,by rw [integral_div,h.2]⟩
lemma HI.add (h:HI f u) (k:HI g v):HI (fun x=>f x+g x) (u+v) := ⟨h.1.add k.1,by rw [integral_add h.1 k.1,h.2,k.2]⟩
lemma HI.sub (h:HI f u) (k:HI g v):HI (fun x=>f x-g x) (u-v) := ⟨h.1.sub k.1,by rw [integral_sub h.1 k.1,h.2,k.2]⟩
lemma hs {ι} (s:Finset ι) {f:ι→α→ℝ} {v:ι→ℝ} (h:∀i∈s,HI (f i) (v i)):HI (fun x=>∑i∈s,f i x) (∑i∈s,v i) := …  -- left out, as it's much like another proof
lemma hu {ι} [Fintype ι] {f:ι→α→ℝ} {v:ι→ℝ} (h:∀i,HI (f i) (v i)):HI (fun x=>∑i,f i x) (∑i,v i) := hs _ fun i _=>h i
lemma HI.to (h:HI f u) (a:∀x,f x=g x) (b:u=v):HI g v := by rwa [←funext a,←b]
lemma hi (h:Integrable f):HI f (∫x,f x) := ⟨h,rfl⟩
end
macro "sc " i:ident:tactic => `(tactic|refine Finset.sum_congr rfl fun $i _=>?_)
lemma msp {a} (h:0<a):0< ms a := by unfold ms;positivity
lemma gi {a} (h:0<a) (P):HI (ga a P) (ms a) := by
  have e:∫y,ga a P y=ms a := by
    have := integral_sub_right_eq_self (μ:=volume) (ga a 0) P
    rw [show ga a P=fun y=>ga a 0 (y-P) by ext;simp [ga],this]
    simp only [gp,PiLp.zero_apply,sub_zero]
    rw [ip fun _ t=>exp (-a*t^2),integral_gaussian];simp [ms]
  exact ⟨.of_integral_ne_zero (e▸(msp h).ne'),e⟩
lemma gm {a b:ℝ} (h:0<a+b) (P Q y):ga a P y*ga b Q y=ga (a*b/(a+b)) Q P*ga (a+b) ((a+b)⁻¹•(a•P+b•Q)) y := by
  simp only [ga,←exp_add,ns];congr 1;simp [Fin.sum_univ_three];field_simp;ring
lemma gg {a b:ℝ} (h:0<a+b) (P Q):HI (fun y=>ga a P y*ga b Q y) (ga (a*b/(a+b)) Q P*ms (a+b)) := by
  simp only [gm h];exact (gi h _).mul _
lemma gle {a} (h:0≤a) (P y):‖ga a P y‖≤1 := by simp [ga];positivity
lemma sbd {p} (h:0<p) (t):HasDerivAt (sb p) ((√p/√(p+t^2))^3) t := by
  have k:0<p+t^2 := by positivity
  refine (((hasDerivAt_id' t).mul_const √p).div (((hasDerivAt_pow 2 t).const_add p).sqrt k.ne') (by positivity)).congr_deriv ?_
  --> ⊢ (1 * √p * √(p + t ^ 2) - t * √p * (↑2 * t ^ (2 - 1) / (2 * √(p + t ^ 2)))) / √(p + t ^ 2) ^ 2 = (√p / √(p + t ^ 2)) ^ 3
  norm_num;field_simp;rw [sq_sqrt h.le,sq_sqrt k.le];/-> ⊢ p + t ^ 2 - t ^ 2 = p -/ ring
lemma sbm {p} (h:0<p):StrictMono (sb p) := strictMono_of_hasDerivAt_pos (sbd h) fun _=>by positivity
lemma sbc {p} (h:0<p):Continuous (sb p) := continuous_iff_continuousAt.2 fun t=>(sbd h t).continuousAt
lemma sbi {p} (h:0<p):sb p '' Set.Ioi 0=Set.Ioo 0 √p := by
  ext u;constructor
  --> u : ℝ  ⊢ u ∈ sb p '' Set.Ioi 0 → u ∈ Set.Ioo 0 √p
  · rintro ⟨t,(k:0<t),rfl⟩
    --> t : ℝ;  k : 0 < t  ⊢ sb p t ∈ Set.Ioo 0 √p
    unfold sb;refine ⟨by positivity,?_⟩
    --> ⊢ t * √p / √(p + t ^ 2) < √p
    rw [div_lt_iff₀ (by positivity),mul_comm]
    --> ⊢ √p * t < √p * √(p + t ^ 2)
    exact mul_lt_mul_of_pos_left (lt_sqrt_of_sq_lt (by linarith)) (by positivity)
  --> u : ℝ  ⊢ u ∈ Set.Ioo 0 √p → u ∈ sb p '' Set.Ioi 0
  · rintro ⟨a,b⟩
    --> a : 0 < u;  b : u < √p
    have k:0<p-u^2 := sub_pos.2 ((lt_sqrt a.le).1 b)
    refine ⟨u*√p/√(p-u^2),Set.mem_Ioi.2 (by positivity),?_⟩
    --> ⊢ sb p (u * √p / √(p - u ^ 2)) = u
    have e:p+(u*√p/√(p-u^2))^2=(p/√(p-u^2))^2 := by
      field_simp;rw [sq_sqrt h.le,sq_sqrt k.le];/-> ⊢ p * (p - u ^ 2) + u ^ 2 * p = p ^ 2 -/ ring
    rw [sb,e,sqrt_sq (by positivity)];field_simp;/-> ⊢ √p ^ 2 = p -/ exact sq_sqrt h.le
lemma cv {p} (h:0<p) (P Q) (s:Set ℝ) (m:MeasurableSet s) (k:s⊆Set.Ioi 0):
 ∫y,ga p P y*∫t in s,ga (t^2) Q y=ms p*∫t in sb p '' s,ga (t^2) Q P := by
  have G (t:ℝ) := gg (a:=p) (b:=t^2) (by positivity) P Q
  --> G : ∀ (t : ℝ), HI (fun y => ga p P y * ga (t ^ 2) Q y) (ga (p * t ^ 2 / (p + t ^ 2)) Q P * ms (p + t ^ 2))
  have e (t:ℝ):∫y,ga p P y*ga (t^2) Q y=ms p*(|(√p/√(p+t^2))^3| • ga (sb p t^2) Q P) := by
    have:sb p t^2=p*t^2/(p+t^2) := by rw [sb,div_pow,mul_pow,sq_sqrt h.le,sq_sqrt (by positivity)];/-> ⊢ t ^ 2 * p / (p + t ^ 2) = p * t ^ 2 / (p + t ^ 2) -/ ring
    rw [(G t).2,this,abs_of_pos (by positivity)];simp only [ms,sqrt_div pi_pos.le,smul_eq_mul];/-> ⊢ ga (p * t ^ 2 / (p + t ^ 2)) Q P * (√π / √(p + t ^ 2)) ^ 3 = (√π / √p) ^ 3 * ((√p / √(p + t ^ 2)) ^ 3 * ga (p * t ^ 2 / (p + t ^ 2)) Q P) -/ field_simp
  have d := fun t (_:t∈s)=>(sbd h t).hasDerivWithinAt (s:=s)
  --> d : ∀ t ∈ s, HasDerivWithinAt (sb p) ((√p / √(p + t ^ 2)) ^ 3) s t
  have j := (sbm h).injective.injOn (s:=s)
  --> j : Set.InjOn (sb p) s
  rw [integral_image_eq_integral_abs_deriv_smul m d j]
  --> ⊢ … = ms p * ∫ (x : ℝ) in s, |(√p / √(p + x ^ 2)) ^ 3| • ga (sb p x ^ 2) Q P
  simp only [←integral_const_mul,←e]
  --> ⊢ ∫ (y : Space), ∫ (a : ℝ) in s, ga p P y * ga (a ^ 2) Q y = ∫ (a : ℝ) in s, ∫ (y : Space), ga p P y * ga (a ^ 2) Q y
  apply integral_integral_swap
  --> ⊢ Integrable (Function.uncurry fun x y => ga p P x * ga (y ^ 2) Q x) (volume.prod (volume.restrict s))
  refine (integrable_prod_iff' (Continuous.aestronglyMeasurable (by unfold Function.uncurry ga;fun_prop))).2 ⟨.of_forall fun t=>(G t).1,?_⟩
  --> ⊢ Integrable (fun y => ∫ (x : Space), ‖Function.uncurry (fun x y => ga p P x * ga (y ^ 2) Q x) (x, y)‖) (volume.restrict s)
  have n (a P y):‖ga a P y‖=ga a P y := by simp [ga]
  simp only [Function.uncurry,norm_mul,n,e]
  --> ⊢ Integrable (fun y => ms p * |(√p / √(p + y ^ 2)) ^ 3| • ga (sb p y ^ 2) Q P) (volume.restrict s)
  refine Integrable.const_mul ((integrableOn_image_iff_integrableOn_abs_deriv_smul m d j fun t=>ga (t^2) Q P).1 ?_) _
  --> ⊢ IntegrableOn (fun t => ga (t ^ 2) Q P) (sb p '' s) volume
  exact (Continuous.integrableOn_Icc (by unfold ga;fun_prop)).mono_set (((Set.image_mono k).trans (sbi h).le).trans Set.Ioo_subset_Icc_self)
lemma bb {r:ℝ} (h:0≤r) (P Q):∫t in Set.Ioo 0 r,ga (t^2) Q P=r*boys 0 (r^2*‖P-Q‖^2) := by
  rw [←integral_Ioc_eq_integral_Ioo,←intervalIntegral.integral_of_le h]
  --> ⊢ ∫ (x : ℝ) in 0..r, ga (x ^ 2) Q P = r * boys 0 (r ^ 2 * ‖P - Q‖ ^ 2)
  have := intervalIntegral.smul_integral_comp_mul_left (a:=0) (b:=1) (fun t=>ga (t^2) Q P) r
  --> this : r • ∫ (x : ℝ) in 0..1, ga ((r * x) ^ 2) Q P = ∫ (x : ℝ) in r * 0..r * 1, ga (x ^ 2) Q P
  simp only [mul_zero,mul_one,smul_eq_mul] at this
  --> this : r * ∫ (x : ℝ) in 0..1, ga ((r * x) ^ 2) Q P = ∫ (x : ℝ) in 0..r, ga (x ^ 2) Q P
  rw [←this,boys];congr 2;ext t;simp [ga];/-> t : ℝ  ⊢ (r * t) ^ 2 * ‖P - Q‖ ^ 2 = r ^ 2 * ‖P - Q‖ ^ 2 * t ^ 2 -/ ring
def Ni (f:Space→ℝ) := Integrable f ∧ ∃C,∀y,‖f y‖≤C
def ker:Space→ℝ := (Metric.ball 0 1).indicator fun y=>‖y‖⁻¹
lemma ki:Integrable ker := by
  rw [ker,integrable_indicator_iff measurableSet_ball]
  --> ⊢ IntegrableOn (fun y => ‖y‖⁻¹) (Metric.ball 0 1) volume
  apply integrableOn_ball_of_norm_le_rpow (C:=1) (α:=1) (by simp) (by simp)
  --> ⊢ ∀ᵐ (x : Space) ∂volume.restrict (Metric.ball 0 1), ‖‖x‖⁻¹‖ ≤ 1 * ‖x‖ ^ (-1)
  · simp [rpow_neg_one]
  --> ⊢ AEStronglyMeasurable (fun y => ‖y‖⁻¹) volume
  · exact measurable_norm.inv.aestronglyMeasurable
lemma kb {a C:ℝ} (h:‖a‖≤C) (y:Space):‖a‖/‖y‖≤‖a‖+C*‖ker y‖ := by
  by_cases k:‖y‖<1
  --> k : ‖y‖ < 1
  · have:‖ker y‖=‖y‖⁻¹ := by simp [ker,k]
    rw [this,←div_eq_mul_inv];/-> ⊢ ‖a‖ / ‖y‖ ≤ ‖a‖ + C / ‖y‖ -/ exact le_add_of_nonneg_of_le (norm_nonneg _) (by gcongr)
  --> k : ¬‖y‖ < 1
  · simpa [ker,k] using div_le_self (abs_nonneg a) (not_lt.1 k)
lemma Ni.dv {f} (h:Ni f) (P):Integrable fun y=>f y/‖y-P‖ := by
  obtain ⟨h,C,k⟩:=h
  --> h : Integrable f volume;  C : ℝ;  k : ∀ (y : Space), ‖f y‖ ≤ C
  exact (h.norm.add ((ki.comp_sub_right P).norm.const_mul C)).mono' (h.aemeasurable.div (by fun_prop)).aestronglyMeasurable (.of_forall fun y=>by simpa using kb (k y) (y-P))
lemma gc {p} (h:0<p) (P Q):HI (fun y=>ga p P y/‖y-Q‖) (ms p*BB √p (‖P-Q‖^2)) := by
  refine ⟨Ni.dv ⟨(gi h P).1,1,gle h.le P⟩ Q,?_⟩
  --> ⊢ ∫ (x : Space), (fun y => ga p P y / ‖y - Q‖) x = ms p * BB (√p) (‖P - Q‖ ^ 2)
  have e (y):ga p P y/‖y-Q‖=2/√π*(ga p P y*∫t in Set.Ioi (0:ℝ),ga (t^2) Q y) := by
    have (t:ℝ):ga (t^2) Q y=exp (-(‖y-Q‖^2)*t^2) := by unfold ga;/-> ⊢ rexp (-t ^ 2 * ‖y - Q‖ ^ 2) = rexp (-‖y - Q‖ ^ 2 * t ^ 2) -/ ring_nf
    simp only [this];rw [integral_gaussian_Ioi,sqrt_div pi_pos.le,sqrt_sq (norm_nonneg _)];/-> ⊢ ga p P y / ‖y - Q‖ = 2 / √π * (ga p P y * (√π / ‖y - Q‖ / 2)) -/ field_simp
  simp only [e];rw [integral_const_mul,cv h P Q _ measurableSet_Ioi le_rfl,sbi h,bb (sqrt_nonneg _),BB];/-> ⊢ 2 / √π * (ms p * (√p * boys 0 (√p ^ 2 * ‖P - Q‖ ^ 2))) = ms p * (2 / √π * (√p * boys 0 (√p ^ 2 * ‖P - Q‖ ^ 2))) -/ ring
lemma gb {p r} (h:0<p) (k:0<r) (P Q):HI (fun y=>ga p P y*BB r (‖y-Q‖^2)) (ms p*BB (sb p r) (‖P-Q‖^2)) := by
  have s:0< sb p r := by unfold sb;/-> ⊢ 0 < r * √p / √(p + r ^ 2) -/ positivity
  have e:∫y,ga p P y*BB r (‖y-Q‖^2)=ms p*BB (sb p r) (‖P-Q‖^2) := by
    simp only [BB,←bb k.le,mul_left_comm (ga p P _) (2/√π)]
    --> ⊢ ∫ (y : Space), 2 / √π * (ga p P y * ∫ (t : ℝ) in Set.Ioo 0 r, ga (t ^ 2) Q y) = ms p * (2 / √π * (sb p r * boys 0 (sb p r ^ 2 * ‖P - Q‖ ^ 2)))
    rw [integral_const_mul,cv h P Q _ measurableSet_Ioo Set.Ioo_subset_Ioi_self,(sbc h).image_Ioo_of_strictMono (sbm h),show sb p 0=0 by simp [sb],bb s.le];/-> ⊢ 2 / √π * (ms p * …) = ms p * (2 / √π * (sb p r * boys 0 (sb p r ^ 2 * ‖P - Q‖ ^ 2))) -/ ring
  refine ⟨.of_integral_ne_zero ?_,e⟩
  --> ⊢ ∫ (a : Space), ga p P a * BB r (‖a - Q‖ ^ 2) ≠ 0
  have:0<boys 0 (sb p r^2*‖P-Q‖^2) := intervalIntegral.intervalIntegral_pos_of_pos (Continuous.intervalIntegrable (by fun_prop) _ _) (by simp [exp_pos]) one_pos
  have:=msp h
  --> this : 0 < ms p
  rw [e,BB];/-> ⊢ ms p * (2 / √π * (sb p r * boys 0 (sb p r ^ 2 * ‖P - Q‖ ^ 2))) ≠ 0 -/ positivity
lemma m1 {p:ℝ} (h:0<p) (P a b:ℝ):HI (fun t:ℝ=>(t-a)*(t-b)*exp (-p*(t-P)^2)) ((1/(2*p)+(P-a)*(P-b))*√(π/p)) := …  -- left out, as it's proved elsewhere
lemma m3 {p:ℝ} (h:0<p) (P:Space) (a b:ℝ) (k):HI (fun y:Space=>(y k-a)*(y k-b)*ga p P y) (ms p*(1/(2*p)+(P k-a)*(P k-b))) := …  -- left out, as it's proved elsewhere
lemma p0 {f:Fin 12→Space→ℝ} (h:∀k,Integrable (f k)):HI (fun x:Cf=>∏k,f k (x k)) (∏k,∫y,f k y) := ⟨.fintype_prod h,integral_fintype_prod_volume_eq_prod f⟩
lemma p1 {n} {f:Fin n→Space→ℝ} (h:∀k,Integrable (f k)) (i) {g:Space→ℝ} {v} (H:HI g v):HI (fun x:Fin n→Space=>g (x i)*∏k∈univ.erase i,f k (x k)) (v*∏k∈univ.erase i,∫y,f k y) := by
  refine HI.to ⟨Integrable.fintype_prod (f:=fun k=>if k=i then g else f k) fun k=>?_,integral_fintype_prod_volume_eq_prod _⟩ (fun x=>?_) ?_
  --> k : Fin n  ⊢ Integrable (if k = i then g else f k) volume
  · split_ifs;/-> h✝ : k = i  ⊢ Integrable g volume -/ exacts [H.1,h k]
  --> x : Fin n → Space
  --> ⊢ ∏ i_1, (if i_1 = i then g else f i_1) (x i_1) = g (x i) * ∏ k ∈ univ.erase i, f k (x k)
  all_goals
    rw [←mul_prod_erase _ _ (mem_univ i)];congr 1
    · simp [H.2]
    · exact prod_congr rfl fun k m=>by simp [ne_of_mem_erase m]
lemma pn {n} {f:Fin n→Space→ℝ} (h:∀k,Ni (f k)) (i P):HI (fun x:Fin n→Space=>(∏k,f k (x k))/‖x i-P‖) ((∫y,f i y/‖y-P‖)*∏k∈univ.erase i,∫y,f k y) :=
  (p1 (fun k=>(h k).1) i (hi ((h i).dv P))).to (fun x=>by rw [←mul_prod_erase _ _ (mem_univ i)];ring) rfl
lemma p2 {n} {f:Fin (n+1)→Space→ℝ} (h:∀k,Ni (f k)) (i j) (ne:i≠j):HI (fun x:Fin (n+1)→Space=>(∏k,f k (x k))/‖x j-x i‖) ((∫z,f i z*∫y,f j y/‖y-z‖)*∏k∈(univ.erase i).erase j,∫y,f k y) := by
  obtain ⟨j,rfl⟩:=Fin.exists_succAbove_eq ne.symm
  --> j : Fin n;  ne : i ≠ i.succAbove j
  --> ⊢ HI (fun x => (∏ k, f k (x k)) / ‖x (i.succAbove j) - x i‖) ((∫ (z : Space), f i z * ∫ (y : Space), f (i.succAbove j) y / ‖y - z‖) * ∏ k ∈ (univ.erase i).erase (i.succAbove j), ∫ (y : Space), f k y)
  let G (z:Space×(Fin n→Space)):=f i z.1*((∏k,f (i.succAbove k) (z.2 k))/‖z.2 j-z.1‖)
  have H:=pn (fun k=>h (i.succAbove k)) j
  --> H : ∀ (P : Space), HI (fun x => (∏ k, f (i.succAbove k) (x k)) / ‖x j - P‖) ((∫ (y : Space), f (i.succAbove j) y / ‖y - P‖) * ∏ k ∈ univ.erase j, ∫ (y : Space), f (i.succAbove k) y)
  have N (k):Ni fun y=>‖f k y‖ := ⟨(h k).1.norm,by simpa using (h k).2⟩
  have M:AEStronglyMeasurable G (volume.prod volume) := by
    simp only [G,←mul_div_assoc]
    --> ⊢ AEStronglyMeasurable (fun z => (f i z.1 * ∏ k, f (i.succAbove k) (z.2 k)) / ‖z.2 j - z.1‖) (volume.prod volume)
    exact (((h i).1.mul_prod (Integrable.fintype_prod fun k=>(h (i.succAbove k)).1)).aemeasurable.div (by fun_prop)).aestronglyMeasurable
  have I:Integrable G (volume.prod volume) := by
    refine (integrable_prod_iff M).2 ⟨.of_forall fun z=>(H z).1.const_mul (f i z),?_⟩
    --> ⊢ Integrable (fun x => ∫ (y : Fin n → Space), ‖G (x, y)‖) volume
    obtain ⟨a,C,b⟩:=h (i.succAbove j)
    --> a : Integrable (f (i.succAbove j)) volume;  C : ℝ;  b : ∀ (y : Space), ‖f (i.succAbove j) y‖ ≤ C
    refine ((h i).1.norm.mul_const (((∫y,‖f (i.succAbove j) y‖)+C*∫y,‖ker y‖)*∏k∈univ.erase j,∫y,‖f (i.succAbove k) y‖)).mono' M.norm.integral_prod_right' (.of_forall fun z=>?_)
    --> z : Space
    --> ⊢ ‖∫ (y : Fin n → Space), ‖G (z, y)‖‖ ≤ ‖f i z‖ * (((∫ (y : Space), ‖f (i.succAbove j) y‖) + C * ∫ (y : Space), ‖ker y‖) * ∏ k ∈ univ.erase j, ∫ (y : Space), ‖f (i.succAbove k) y‖)
    rw [norm_of_nonneg (by positivity)]
    --> ⊢ ∫ (y : Fin n → Space), ‖G (z, y)‖ ≤ …
    simp only [G,norm_mul,norm_div,norm_prod,norm_norm]
    --> ⊢ ∫ (y : Fin n → Space), ‖f i z‖ * ((∏ b, ‖f (i.succAbove b) (y b)‖) / ‖y j - z‖) ≤ …
    rw [integral_const_mul,(pn (fun k=>N (i.succAbove k)) j z).2]
    --> ⊢ ‖f i z‖ * ((∫ (y : Space), ‖f (i.succAbove j) y‖ / ‖y - z‖) * …) ≤ ‖f i z‖ * (((∫ (y : Space), ‖f (i.succAbove j) y‖) + C * ∫ (y : Space), ‖ker y‖) * ∏ k ∈ univ.erase j, ∫ (y : Space), ‖f (i.succAbove k) y‖)
    gcongr _*(?_*_)
    --> ⊢ ∫ (y : Space), ‖f (i.succAbove j) y‖ / ‖y - z‖ ≤ … + C * ∫ (y : Space), ‖ker y‖
    have K:=(hi a.norm).add ((hi (ki.norm.comp_sub_right z)).mul C)
    --> K : HI (fun x => ‖f (i.succAbove j) x‖ + C * ‖ker (x - z)‖) ((∫ (x : Space), ‖f (i.succAbove j) x‖) + C * ∫ (x : Space), ‖ker (x - z)‖)
    rw [←integral_sub_right_eq_self (fun y=>‖ker y‖) z,←K.2]
    --> ⊢ … ≤ ∫ (x : Space), (fun x => ‖f (i.succAbove j) x‖ + C * ‖ker (x - z)‖) x
    exact integral_mono ((N _).dv z) K.1 fun y=>kb (b y) _
  have m:=volume_preserving_piFinSuccAbove (fun _:Fin (n+1)=>Space) i
  --> m : MeasurePreserving (⇑(MeasurableEquiv.piFinSuccAbove (fun x => Space) i)) volume volume
  refine HI.to ⟨m.integrable_comp_of_integrable I,m.integral_comp' G⟩ (fun x=>?_) ?_
  --> x : Fin (n + 1) → Space
  --> ⊢ (G ∘ ⇑(MeasurableEquiv.piFinSuccAbove (fun x => Space) i)) x = (∏ k, f k (x k)) / ‖x (i.succAbove j) - x i‖
  · rw [Fin.prod_univ_succAbove _ i,mul_div_assoc];/-> ⊢ … = f i (x i) * ((∏ i_1, f (i.succAbove i_1) (x (i.succAbove i_1))) / ‖x (i.succAbove j) - x i‖) -/ rfl
  --> ⊢ ∫ (y : Space × (Fin n → Space)), G y ∂volume = … * …
  · rw [Measure.volume_eq_prod,integral_prod _ I]
    --> ⊢ ∫ (x : Space) (y : Fin n → Space), G (x, y) = …
    simp only [G,integral_const_mul,(H _).2,←mul_assoc,integral_mul_const]
    --> ⊢ (∫ (a : Space), f i a * ∫ (y : Space), f (i.succAbove j) y / ‖y - a‖) * ∏ k ∈ univ.erase j, ∫ (y : Space), f (i.succAbove k) y = …
    congr 1
    --> ⊢ ∏ k ∈ univ.erase j, ∫ (y : Space), f (i.succAbove k) y = ∏ k ∈ (univ.erase i).erase (i.succAbove j), ∫ (y : Space), f k y
    rw [←compl_singleton i,←Fin.image_succAbove_univ,←image_erase Fin.succAbove_right_injective,prod_image Fin.succAbove_right_injective.injOn]
def RN (A:ℕ):=vc (XX A)
def dr (i:Fin 12) (k:Fin 3):Cf:=Pi.single i (EuclideanSpace.single k 1)
abbrev Mo:=molecule 12 6 nuclei
lemma de (A B):dd A B=‖RN A-RN B‖ := by rw [dd,nv,sqrt_sq (norm_nonneg _)];/-> ⊢ ‖vc (XX A) - vc (XX B)‖ = ‖RN A - RN B‖ -/ rfl
lemma pot (x:Cf):Mo.potential x=(∑i,∑j,1/‖x j-x i‖)/2-(∑A∈range 6,ZZ A*∑i,1/‖x i-RN A‖)+nn := by
  have v (A):RN A=!₂[XX A 0,XX A 1,XX A 2] := by ext k;/-> k : Fin 3  ⊢ (RN A).ofLp k = !₂[XX A 0, XX A 1, XX A 2].ofLp k -/ fin_cases k <;> rfl
  have e:nuclei=[(3,RN 0),(3,RN 1),(3,RN 2),(1,RN 3),(1,RN 4),(1,RN 5)] := by norm_num [nuclei,v,XX]
  change coulomb _ _+_=_
  --> ⊢ coulomb nuclei x + nuclearRepulsion nuclei = …
  rw [coulomb,sum_sub_distrib,e];refine congrArg₂ _ (congrArg₂ _ ?_ ?_) ?_
  --> ⊢ ∑ x_1, ∑ j < x_1, 1 / ‖x x_1 - x j‖ = (∑ i, ∑ j, 1 / ‖x j - x i‖) / 2
  · have t (i j):1/‖x j-x i‖=(if j< i then 1/‖x i-x j‖ else 0)+(if i<j then 1/‖x j-x i‖ else 0) := by
      rcases lt_trichotomy i j with h|h|h
      --> h : i < j
      · simp [h,h.not_gt]
      --> h : i = j
      · simp [h]
      --> h : j < i
      · simp [h,h.not_gt,norm_sub_rev]
    rw [sum_congr rfl fun i _=>sum_congr (s₁:=univ) rfl fun j _=>t i j]
    --> ⊢ ∑ x_1, ∑ j < x_1, 1 / ‖x x_1 - x j‖ = (∑ i, ∑ j, ((if j < i then 1 / ‖x i - x j‖ else 0) + if i < j then 1 / ‖x j - x i‖ else 0)) / 2
    simp only [sum_add_distrib];rw [sum_comm (f:=fun i j=>if i<j then 1/‖x j-x i‖ else 0)]
    --> ⊢ ∑ x_1, ∑ j < x_1, 1 / ‖x x_1 - x j‖ = ((∑ x_1, ∑ x_2, if x_2 < x_1 then 1 / ‖x x_1 - x x_2‖ else 0) + ∑ y, ∑ x_1, if x_1 < y then 1 / ‖x y - x x_1‖ else 0) / 2
    simp only [←sum_filter,filter_gt_eq_Iio];/-> ⊢ ∑ x_1, ∑ j < x_1, 1 / ‖x x_1 - x j‖ = (∑ x_1, ∑ j < x_1, 1 / ‖x x_1 - x j‖ + ∑ x_1, ∑ j < x_1, 1 / ‖x x_1 - x j‖) / 2 -/ ring
  --> ⊢ ∑ x_1, (List.map (fun n => n.1 / ‖x x_1 - n.2‖) [(3, RN 0), (3, RN 1), (3, RN 2), (1, RN 3), (1, RN 4), (1, RN 5)]).sum = …
  · simp only [mul_sum];rw [sum_comm];sc i;simp [sum_range_succ,ZZ];/-> i : Fin 12;  x✝ : i ∈ univ  ⊢ 3 / ‖x i - RN 0‖ + (3 / ‖x i - RN 1‖ + (3 / ‖x i - RN 2‖ + (‖x i - RN 3‖⁻¹ + (‖x i - RN 4‖⁻¹ + ‖x i - RN 5‖⁻¹)))) = 3 * ‖x i - RN 0‖⁻¹ + 3 * ‖x i - RN 1‖⁻¹ + 3 * ‖x i - RN 2‖⁻¹ + ‖x i - RN 3‖⁻¹ + ‖x i - RN 4‖⁻¹ + ‖x i - RN 5‖⁻¹ -/ ring
  --> ⊢ nuclearRepulsion [(3, RN 0), (3, RN 1), (3, RN 2), (1, RN 3), (1, RN 4), (1, RN 5)] = nn
  · simp [nuclearRepulsion,nn,sum_range_succ,ZZ,de];ring
lemma hp {h:Cf→ℝ} {n} {a:ℕ→Fin 12→ℝ} {b:Fin 12→Fin 12→ℝ} (N:HI h n) (A:∀A i,HI (fun x=>h x/‖x i-RN A‖) (a A i)) (B:∀i j,HI (fun x=>h x/‖x j-x i‖) (b i j)):
 HI (fun x=>Mo.potential x*h x) ((∑i,∑j,b i j)/2-(∑A∈range 6,ZZ A*∑i,a A i)+nn*n) := by
  refine ((((hu fun i=>hu (B i)).div 2).sub (hs (range 6) fun a _=>(hu (A a)).mul (ZZ a))).add (N.mul nn)).to (fun x=>?_) rfl
  --> x : Cf
  --> ⊢ (∑ i, ∑ i_1, h x / ‖x i_1 - x i‖) / 2 - ∑ i ∈ range 6, ZZ i * ∑ i_1, h x / ‖x i_1 - RN i‖ + nn * h x = Mo.potential x * h x
  simp only [pot,div_eq_inv_mul,mul_one,add_mul,sub_mul,sum_mul,mul_assoc]
section
variable {ψ:Cf→ℝ} (S:Mo.IsState ψ)
include S
lemma si {g:Cf→ℝ} (h:Continuous g):Integrable fun x=>g x*ψ x := (h.mul S.1.continuous).integrable_of_hasCompactSupport S.2.1.mul_left
lemma s2 {g:Cf→ℝ} (h:Continuous g):Integrable fun x=>g x*ψ x^2 := by simpa [sq,mul_assoc] using si S (h.mul S.1.continuous)
lemma s1:HI (fun x=>ψ x^2) 1 := ⟨by simpa using s2 S (continuous_const (y:=1)),S.2.2.2⟩
lemma sd (g:Cf→Space) (c:Continuous g) (H:∀f,Ni f→Integrable fun x:Cf=>(∏k,f (x k))/‖g x‖):Integrable fun x=>ψ x^2/‖g x‖ := by
  have p (x:Cf):0<∏k,ga 1 0 (x k) := prod_pos fun _ _=>exp_pos _
  have u:Continuous fun x=>ψ x*(ψ x/∏k,ga 1 0 (x k)) := S.1.continuous.mul (S.1.continuous.div (by unfold ga;fun_prop) fun x=>(p x).ne')
  obtain ⟨C,b⟩:=u.bounded_above_of_compact_support S.2.1.mul_right
  --> C : ℝ;  b : ∀ (x : Cf), ‖ψ x * (ψ x / ∏ k, ga 1 0 (x k))‖ ≤ C
  refine ((H _ ⟨(gi one_pos 0).1,1,gle zero_le_one 0⟩).bdd_mul u.aestronglyMeasurable (.of_forall b)).congr (.of_forall fun x=>?_)
  --> x : Cf
  --> ⊢ (fun x => ψ x * (ψ x / ∏ k, ga 1 0 (x k)) * ((∏ k, ga 1 0 (x k)) / ‖g x‖)) x = (fun x => ψ x ^ 2 / ‖g x‖) x
  have:=p x
  --> this : 0 < ∏ k, ga 1 0 (x k)
  dsimp only;/-> ⊢ ψ x * (ψ x / ∏ k, ga 1 0 (x k)) * ((∏ k, ga 1 0 (x k)) / ‖g x‖) = ψ x ^ 2 / ‖g x‖ -/ field_simp
lemma sn (i P):Integrable fun x=>ψ x^2/‖x i-P‖ := sd S _ (by fun_prop) fun _ h=>(pn (fun _=>h) i P).1
lemma sv:Integrable fun x=>Mo.potential x*ψ x^2 := by
  have this (i j):Integrable fun x=>ψ x^2/‖x j-x i‖ := by
    by_cases e:i=j
    --> e : i = j
    · simp [e]
    --> e : ¬i = j
    · exact sd S _ (by fun_prop) fun _ h=>(p2 (fun _=>h) i j e).1
  exact (hp (s1 S) (fun A i=>hi (sn S i _)) fun i j=>hi (this i j)).1
lemma sdc (v):Continuous fun x=>fderiv ℝ ψ x v := (S.1.continuous_fderiv (by simp)).clm_apply continuous_const
lemma sk (v):Integrable fun x=>fderiv ℝ ψ x v^2 := by
  simp only [sq];/-> ⊢ Integrable (fun x => (fderiv ℝ ψ x) v * (fderiv ℝ ψ x) v) volume -/ exact ((sdc S v).mul (sdc S v)).integrable_of_hasCompactSupport (S.2.1.fderiv_apply ℝ v).mul_left
lemma ibp (v) {f g:Cf→ℝ} (a:Continuous f) (b:Continuous g) (d:∀x,HasLineDerivAt ℝ f (g x) x v):∫x,(g x-f x^2)*ψ x^2≤∫x,fderiv ℝ ψ x v^2 := by
  have c:=sdc S v
  --> c : Continuous fun x => (fderiv ℝ ψ x) v
  have I:Integrable fun x=>f x*(2*fderiv ℝ ψ x v*ψ x) := by simp only [←mul_assoc];/-> ⊢ Integrable (fun x => f x * 2 * (fderiv ℝ ψ x) v * ψ x) volume -/ exact si S (by fun_prop)
  have e:=integral_bilinear_hasLineDerivAt_right_eq_neg_left_of_integrable (μ:=volume) (B:=ContinuousLinearMap.mul ℝ ℝ) (f:=f) (f':=g) (g:=fun x=>ψ x^2) (g':=fun x=>2*fderiv ℝ ψ x v*ψ x) (v:=v) (s2 S b) I (s2 S a) (fun x _=>d x) (fun x _=>HasDerivAt.congr_deriv (((S.1.differentiable (by simp) x).hasFDerivAt.pow 2).hasLineDerivAt v) (by simp;/-> x : Cf;  x✝ : x ∈ tsupport f  ⊢ 2 * ψ x * (fderiv ℝ ψ x) v = 2 * (fderiv ℝ ψ x) v * ψ x -/ ring))
  --> e : ∫ (x : Cf), ((ContinuousLinearMap.mul ℝ ℝ) (f x)) (2 * (fderiv ℝ ψ x) v * ψ x) = -∫ (x : Cf), ((ContinuousLinearMap.mul ℝ ℝ) (g x)) (ψ x ^ 2)
  have H:=((HI.add ⟨I,e⟩ (hi (s2 S b)))).add (hi (sk S v))
  --> H : HI (fun x => f x * (2 * (fderiv ℝ ψ x) v * ψ x) + g x * ψ x ^ 2 + (fderiv ℝ ψ x) v ^ 2) (((-∫ (x : Cf), ((ContinuousLinearMap.mul ℝ ℝ) (g x)) (ψ x ^ 2)) + ∫ (x : Cf), g x * ψ x ^ 2) + ∫ (x : Cf), (fderiv ℝ ψ x) v ^ 2)
  refine (integral_mono (s2 S (by fun_prop)) H.1 fun x=>?_).trans (by rw [H.2];/-> ⊢ ((-∫ (x : Cf), ((ContinuousLinearMap.mul ℝ ℝ) (g x)) (ψ x ^ 2)) + ∫ (x : Cf), g x * ψ x ^ 2) + ∫ (x : Cf), (fderiv ℝ ψ x) v ^ 2 ≤ ∫ (x : Cf), (fderiv ℝ ψ x) v ^ 2 -/ simp)
  --> x : Cf
  --> ⊢ (g x - f x ^ 2) * ψ x ^ 2 ≤ f x * (2 * (fderiv ℝ ψ x) v * ψ x) + g x * ψ x ^ 2 + (fderiv ℝ ψ x) v ^ 2
  dsimp only;nlinarith [sq_nonneg (f x*ψ x+fderiv ℝ ψ x v)]
end
def En (ψ:Cf→ℝ):=(∑i,∑k,∫x,fderiv ℝ ψ x (dr i k)^2)/2+∫x,Mo.potential x*ψ x^2
lemma en {ψ} (S:Mo.IsState ψ):Mo.energy ψ=En ψ := by
  refine ((((hu fun i=>hu fun k=>hi (sk S (dr i k))).div 2).add (hi (sv S))).to (fun x=>?_) rfl).2
  --> x : Cf
  --> ⊢ (∑ i, ∑ i_1, (fderiv ℝ ψ x) (dr i i_1) ^ 2) / 2 + Mo.potential x * ψ x ^ 2 = kinetic Mo.mass ψ x + Mo.potential x * ψ x ^ 2
  simp [kinetic,molecule,dr,sum_div]
lemma zp (A):0<ZZ A := by unfold ZZ;split_ifs <;> norm_num
def rh (d:ℝ) (A:ℕ) (y:Space):=√(‖y-RN A‖^2+d^2)
lemma rg (d A y):‖y-RN A‖≤ rh d A y := le_sqrt_of_sq_le (by nlinarith)
lemma rp {d} (h:d≠0) (A y):0<rh d A y := by unfold rh;/-> ⊢ 0 < √(‖y - RN A‖ ^ 2 + d ^ 2) -/ positivity
def ff (A:ℕ) (r:ℝ):=ZZ A/(r*DD A r)
def fg (A:ℕ) (r:ℝ):=ZZ A*(DD A r+r*(pb A+2*pc A*r+6*pe A*r^5))/(r^3*DD A r^2)
def FF (d:ℝ) (k:Fin 3) (y:Space):=∑A∈range 6,ff A (rh d A y)*(y k-RN A k)
def FG (d:ℝ) (k:Fin 3) (y:Space):=∑A∈range 6,(ff A (rh d A y)-fg A (rh d A y)*(y k-RN A k)^2)
section
variable (F:Facts)
include F
lemma wm {r s} (h:0≤ r) (k:r≤ s):ww s≤ww r := by
  refine sum_le_sum fun i m=>?_
  --> i : ℕ;  m : i ∈ range 5  ⊢ wc i * rexp (-wa i * s ^ 2) ≤ wc i * rexp (-wa i * r ^ 2)
  obtain ⟨a,b⟩:=F.2.1 i (mem_range.1 m)
  --> a : 0 < wc i;  b : 0 < wa i
  simp only [neg_mul];/-> ⊢ wc i * rexp (-(wa i * s ^ 2)) ≤ wc i * rexp (-(wa i * r ^ 2)) -/ gcongr
lemma bin {r} (h:0≤ r):∃i<40001,tt i≤ r∧(i<40000→ r≤tt (i+1)) := by
  have H (n):∃i<n+1,tt i≤ r∧(i<n→ r≤tt (i+1)) := by
    induction n with
    --> ⊢ ∃ i < 0 + 1, tt i ≤ r ∧ (i < 0 → r ≤ tt (i + 1))
    | zero=>exact ⟨0,by simp [F.2.2.1.1,h]⟩
    | succ n I=>
      --> I : ∃ i < n + 1, tt i ≤ r ∧ (i < n → r ≤ tt (i + 1))
      --> ⊢ ∃ i < n + 1 + 1, tt i ≤ r ∧ (i < n + 1 → r ≤ tt (i + 1))
      clear F
      obtain ⟨i,a,b,c⟩:=I
      --> i : ℕ;  a : i < n + 1;  b : tt i ≤ r;  c : i < n → r ≤ tt (i + 1)
      by_cases e:tt (n+1)≤ r
      --> e : tt (n + 1) ≤ r
      · exact ⟨n+1,by simp [e]⟩
      --> e : ¬tt (n + 1) ≤ r
      · exact ⟨i,by omega,b,by grind⟩
  exact H 40000
lemma wl {r} (h:0<r):ww r≤1/r := by
  obtain ⟨i,a,b,c⟩:=bin F h.le
  --> i : ℕ;  a : i < 40001;  b : tt i ≤ r;  c : i < 40000 → r ≤ tt (i + 1)
  have ⟨_,p,t,u,v,_⟩:=F
  --> left✝ : ∀ A < 6, 0 < pb A ∧ 0 < pc A ∧ 0 < pe A ∧ 0 < qq A;  p : ∀ k < 5, 0 < wc k ∧ 0 < wa k
  --> t : tt 0 = 0 ∧ 0 < tt 40000 ∧ ∑ k ∈ range 5, wc k / wa k ≤ tt 40000;  u : ∀ i < 40001, 0 ≤ tt i
  --> v : ∀ i < 40000, ww (tt i) * tt (i + 1) ≤ 1
  rw [le_div_iff₀ h]
  --> ⊢ ww r * r ≤ 1
  by_cases e:i<40000
  --> e : i < 40000
  · have:=v i e;have:=wm F (u i a) b;have:=c e
    --> this✝¹ : ww (tt i) * tt (i + 1) ≤ 1;  this✝ : ww r ≤ ww (tt i);  this : r ≤ tt (i + 1)
    rcases le_total 0 (ww (tt i)) with z|z <;> nlinarith
  --> e : ¬i < 40000
  obtain rfl:i=40000 := by omega
  have:ww r*r^2≤ r := by
    refine le_trans ?_ (t.2.2.trans b)
    --> ⊢ ww r * r ^ 2 ≤ ∑ k ∈ range 5, wc k / wa k
    rw [ww,sum_mul];refine sum_le_sum fun k m=>?_
    --> k : ℕ;  m : k ∈ range 5  ⊢ wc k * rexp (-wa k * r ^ 2) * r ^ 2 ≤ wc k / wa k
    obtain ⟨a,b⟩:=p k (mem_range.1 m)
    --> a : 0 < wc k;  b : 0 < wa k
    rw [neg_mul,exp_neg];have:=add_one_le_exp (wa k*r^2);field_simp;/-> this : wa k * r ^ 2 + 1 ≤ rexp (wa k * r ^ 2)  ⊢ wa k * r ^ 2 ≤ rexp (wa k * r ^ 2) -/ linarith
  nlinarith
lemma dp {A r} (m:A∈range 6) (h:0≤ r):0<DD A r := by
  obtain ⟨a,b,c,d⟩:=F.1 A (mem_range.1 m)
  --> a : 0 < pb A;  b : 0 < pc A;  c : 0 < pe A;  d : 0 < qq A
  unfold DD;/-> ⊢ 0 < 1 + pb A * r + pc A * r ^ 2 + pe A * r ^ 6 -/ positivity
lemma ule {A i r} (m:A<6) (a:i<40001) (b:tt i≤ r) (c:i<40000→ r≤tt (i+1)):ul A i≤uu A r r := by
  obtain ⟨_,_,_,_⟩:=F.1 A m
  --> left✝² : 0 < pb A;  left✝¹ : 0 < pc A;  left✝ : 0 < pe A;  right✝ : 0 < qq A
  have t:=F.2.2.2.1 i a;have h:=t.trans b;have:=zp A
  --> t : 0 ≤ tt i;  h : 0 ≤ r;  this : 0 < ZZ A
  unfold ul uu;split_ifs with e
  --> e : i < 40000
  --> ⊢ qq A * ww (tt (i + 1)) - ZZ A * ((pb A + pc A * tt (i + 1) + pe A * tt (i + 1) ^ 5) / DD A (tt i) + (pb A + 2 * pc A * tt (i + 1) + 6 * pe A * tt (i + 1) ^ 5) / (2 * DD A (tt i) ^ 2)) ≤ qq A * ww r - ZZ A * ((pb A + pc A * r + pe A * r ^ 5) / DD A r + (pb A + 2 * pc A * r + 6 * pe A * r ^ 5) / (2 * DD A r ^ 2))
  · have c:=c e;have:=wm F h c;have:=h.trans c
    --> c : r ≤ tt (i + 1);  this✝ : ww (tt (i + 1)) ≤ ww r;  this : 0 ≤ tt (i + 1)
    unfold DD;/-> ⊢ qq A * ww (tt (i + 1)) - ZZ A * (… / (1 + pb A * tt i + pc A * tt i ^ 2 + pe A * tt i ^ 6) + … / (2 * (1 + pb A * tt i + pc A * tt i ^ 2 + pe A * tt i ^ 6) ^ 2)) ≤ qq A * ww r - ZZ A * ((pb A + pc A * r + pe A * r ^ 5) / (1 + pb A * r + pc A * r ^ 2 + pe A * r ^ 6) + … / (2 * (1 + pb A * r + pc A * r ^ 2 + pe A * r ^ 6) ^ 2)) -/ gcongr
  --> e : ¬i < 40000
  --> ⊢ -(ZZ A * (4 / tt i)) ≤ qq A * ww r - ZZ A * ((pb A + pc A * r + pe A * r ^ 5) / DD A r + (pb A + 2 * pc A * r + 6 * pe A * r ^ 5) / (2 * DD A r ^ 2))
  obtain rfl:i=40000 := by omega
  --> ⊢ -(ZZ A * (4 / tt 40000)) ≤ …
  have t:=F.2.2.1.2.1;have h:=t.trans_le b
  --> t : 0 < tt 40000;  h : 0 < r
  have:0≤ww r := sum_nonneg fun k m=>mul_nonneg (F.2.1 k (mem_range.1 m)).1.le (exp_pos _).le
  rw [←zero_sub];refine sub_le_sub (by positivity) (mul_le_mul_of_nonneg_left ?_ (zp A).le)
  --> ⊢ … + … ≤ 4 / tt 40000
  have D:1≤DD A r := by unfold DD;simp only [add_assoc,le_add_iff_nonneg_right];/-> ⊢ 0 ≤ pb A * r + (pc A * r ^ 2 + pe A * r ^ 6) -/ positivity
  calc _≤(pb A+pc A*r+pe A*r^5)/DD A r+(6*pb A+6*pc A*r+6*pe A*r^5)/(2*DD A r) := by gcongr <;> nlinarith
    _≤4/r := by field_simp;unfold DD;/-> ⊢ r * (pb A + pc A * r + r ^ 5 * pe A) * (2 + 6) ≤ (1 + pb A * r + pc A * r ^ 2 + pe A * r ^ 6) * 2 * 4 -/ linarith
    _≤_ := by gcongr
lemma Ule {A j r} (m:A<6) (a:j<40001) (b:tt j≤ r):UU A j≤uu A r r := by
  have ⟨_,_,_,_,_,u,v,_⟩:=F
  --> left✝⁴ : ∀ A < 6, 0 < pb A ∧ 0 < pc A ∧ 0 < pe A ∧ 0 < qq A;  left✝³ : ∀ k < 5, 0 < wc k ∧ 0 < wa k
  --> left✝² : tt 0 = 0 ∧ 0 < tt 40000 ∧ ∑ k ∈ range 5, wc k / wa k ≤ tt 40000
  --> left✝¹ : ∀ i < 40001, 0 ≤ tt i;  left✝ : ∀ i < 40000, ww (tt i) * tt (i + 1) ≤ 1
  --> u : ∀ A < 6, ∀ i < 40001, UU A i ≤ ul A i;  v : ∀ A < 6, ∀ i < 40000, UU A i ≤ UU A (i + 1)
  by_cases c:j<40000→ r≤tt (j+1)
  --> c : j < 40000 → r ≤ tt (j + 1)
  · exact (u A m j a).trans (ule F m a b c)
  --> c : ¬(j < 40000 → r ≤ tt (j + 1))
  · push Not at c
    --> c : j < 40000 ∧ tt (j + 1) < r
    have k:=c.1
    --> k : j < 40000
    exact (v A m j k).trans (Ule m (by omega) c.2.le)
termination_by 40001-j
lemma pw (r:ℕ→ℝ) (h:∀A,0≤ r A) (T:∀A B,dd A B≤ r A+r B):eps≤∑A∈range 6,uu A (r A) (r A)-(∑A∈range 6,ZZ A/DD A (r A))^2/2 := by
  obtain ⟨A,m,M⟩:=exists_min_image (range 6) r (by simp)
  --> A : ℕ;  m : A ∈ range 6;  M : ∀ x' ∈ range 6, r A ≤ r x'
  rw [mem_range] at m
  --> m : A < 6
  obtain ⟨i,a,b,c⟩:=bin F (h A)
  --> i : ℕ;  a : i < 40001;  b : tt i ≤ r A;  c : i < 40000 → r A ≤ tt (i + 1)
  have ⟨p,_,_,t,_,_,_,u,v,_⟩:=F
  --> p : ∀ A < 6, 0 < pb A ∧ 0 < pc A ∧ 0 < pe A ∧ 0 < qq A;  left✝⁴ : ∀ k < 5, 0 < wc k ∧ 0 < wa k
  --> left✝³ : tt 0 = 0 ∧ 0 < tt 40000 ∧ ∑ k ∈ range 5, wc k / wa k ≤ tt 40000;  t : ∀ i < 40001, 0 ≤ tt i
  --> left✝² : ∀ i < 40000, ww (tt i) * tt (i + 1) ≤ 1;  left✝¹ : ∀ A < 6, ∀ i < 40001, UU A i ≤ ul A i
  --> left✝ : ∀ A < 6, ∀ i < 40000, UU A i ≤ UU A (i + 1)
  --> u : ∀ A < 6, ∀ B < 6, ∀ i < 40001, ix A B i < 40001 ∧ (ix A B i = i ∨ i < 40000 ∧ tt (ix A B i) + tt (i + 1) ≤ dd A B)
  --> v : ∀ A < 6, ∀ i < 40001, eps ≤ (∑ B ∈ range 6, if B = A then ul A i else UU B (ix A B i)) - (∑ B ∈ range 6, ZZ B / DD B (tt (ix A B i))) ^ 2 / 2
  have J (B) (k:B∈range 6):=u A m B (mem_range.1 k) i a
  --> J : ∀ B ∈ range 6, ix A B i < 40001 ∧ (ix A B i = i ∨ i < 40000 ∧ tt (ix A B i) + tt (i + 1) ≤ dd A B)
  have K (B) (k:B∈range 6):tt (ix A B i)≤ r B := by
    rcases (J B k).2 with e|⟨e,f⟩
    --> e : ix A B i = i
    · rw [e];/-> ⊢ tt i ≤ r B -/ exact b.trans (M B k)
    --> e : i < 40000;  f : tt (ix A B i) + tt (i + 1) ≤ dd A B
    · linarith [c e,T A B]
  refine (v A m i a).trans (sub_le_sub (sum_le_sum fun B k=>?_) ?_)
  --> B : ℕ;  k : B ∈ range 6  ⊢ (if B = A then ul A i else UU B (ix A B i)) ≤ uu B (r B) (r B)
  · split_ifs with e
    --> e : B = A  ⊢ ul A i ≤ uu B (r B) (r B)
    · rw [e];/-> ⊢ ul A i ≤ uu A (r A) (r A) -/ exact ule F m a b c
    --> e : ¬B = A  ⊢ UU B (ix A B i) ≤ uu B (r B) (r B)
    · exact Ule F (mem_range.1 k) (J B k).1 (K B k)
  --> ⊢ (∑ A ∈ range 6, ZZ A / DD A (r A)) ^ 2 / 2 ≤ (∑ B ∈ range 6, ZZ B / DD B (tt (ix A B i))) ^ 2 / 2
  refine div_le_div_of_nonneg_right (pow_le_pow_left₀ (sum_nonneg fun B k=>(div_pos (zp B) (dp F k (h B))).le) (sum_le_sum fun B k=>?_) 2) zero_le_two
  --> B : ℕ;  k : B ∈ range 6  ⊢ ZZ B / DD B (r B) ≤ ZZ B / DD B (tt (ix A B i))
  obtain ⟨_,_,_,_⟩:=p B (mem_range.1 k)
  --> left✝² : 0 < pb B;  left✝¹ : 0 < pc B;  left✝ : 0 < pe B;  right✝ : 0 < qq B
  have:=K B k;have:=t _ (J B k).1;have:=zp B
  --> this✝¹ : tt (ix A B i) ≤ r B;  this✝ : 0 ≤ tt (ix A B i);  this : 0 < ZZ B
  unfold DD;/-> ⊢ ZZ B / (1 + pb B * r B + pc B * r B ^ 2 + pe B * r B ^ 6) ≤ ZZ B / (1 + pb B * tt (ix A B i) + pc B * tt (ix A B i) ^ 2 + pe B * tt (ix A B i) ^ 6) -/ gcongr
lemma one {d} (h:d≠0) (y):eps+∑A∈range 6,ZZ A/rh d A y≤(∑k,(FG d k y-FF d k y^2))/2+∑A∈range 6,qq A*ww ‖y-RN A‖ := by
  have a:=pw F (rh d · y) (fun A=>(rp h A y).le) fun A B=>by
    --> A B : ℕ  ⊢ dd A B ≤ rh d A y + rh d B y
    rw [de];have:=dist_triangle_left (RN A) (RN B) y;simp only [dist_eq_norm] at this;/-> this : ‖RN A - RN B‖ ≤ ‖y - RN A‖ + ‖y - RN B‖  ⊢ ‖RN A - RN B‖ ≤ rh d A y + rh d B y -/ linarith [rg d A y,rg d B y]
  --> a : eps ≤ ∑ A ∈ range 6, uu A (rh d A y) (rh d A y) - (∑ A ∈ range 6, ZZ A / DD A (rh d A y)) ^ 2 / 2
  have b:∑k,FF d k y^2≤(∑A∈range 6,ZZ A/DD A (rh d A y))^2 := by
    rw [show ∑k,FF d k y^2=‖∑A∈range 6,ff A (rh d A y)•(y-RN A)‖^2 by rw [ns];/-> ⊢ ∑ k, FF d k y ^ 2 = ∑ k, (∑ A ∈ range 6, ff A (rh d A y) • (y - RN A)).ofLp k ^ 2 -/ simp [FF]]
    --> ⊢ ‖∑ A ∈ range 6, ff A (rh d A y) • (y - RN A)‖ ^ 2 ≤ (∑ A ∈ range 6, ZZ A / DD A (rh d A y)) ^ 2
    gcongr;refine norm_sum_le_of_le _ fun A m=>?_
    --> A : ℕ;  m : A ∈ range 6  ⊢ ‖ff A (rh d A y) • (y - RN A)‖ ≤ ZZ A / DD A (rh d A y)
    have r:=rp h A y;have:=dp F m r.le;have:=zp A
    --> r : 0 < rh d A y;  this✝ : 0 < DD A (rh d A y);  this : 0 < ZZ A
    rw [norm_smul,ff,norm_of_nonneg (by positivity)];field_simp;/-> ⊢ ‖y - RN A‖ ≤ rh d A y -/ exact rg d A y
  have c:∑A∈range 6,(uu A (rh d A y) (rh d A y)+ZZ A/rh d A y)≤(∑k,FG d k y)/2+∑A∈range 6,qq A*ww ‖y-RN A‖ := by
    unfold FG;rw [sum_comm,sum_div,←sum_add_distrib];refine sum_le_sum fun A m=>?_
    --> A : ℕ;  m : A ∈ range 6
    --> ⊢ uu A (rh d A y) (rh d A y) + ZZ A / rh d A y ≤ (∑ x, (ff A (rh d A y) - fg A (rh d A y) * (y.ofLp x - (RN A).ofLp x) ^ 2)) / 2 + qq A * ww ‖y - RN A‖
    have r:=rp h A y;have:=dp F m r.le;have:=zp A;have g:=rg d A y;have:=wm F (norm_nonneg _) g
    --> r : 0 < rh d A y;  this✝¹ : 0 < DD A (rh d A y);  this✝ : 0 < ZZ A;  g : ‖y - RN A‖ ≤ rh d A y
    --> this : ww (rh d A y) ≤ ww ‖y - RN A‖
    obtain ⟨_,_,_,_⟩:=F.1 A (mem_range.1 m)
    --> left✝² : 0 < pb A;  left✝¹ : 0 < pc A;  left✝ : 0 < pe A;  right✝ : 0 < qq A
    have:0≤fg A (rh d A y) := by unfold fg;/-> ⊢ 0 ≤ ZZ A * (DD A (rh d A y) + rh d A y * (pb A + 2 * pc A * rh d A y + 6 * pe A * rh d A y ^ 5)) / (rh d A y ^ 3 * DD A (rh d A y) ^ 2) -/ positivity
    calc _=(3*ff A (rh d A y)-fg A (rh d A y)*rh d A y^2)/2+qq A*ww (rh d A y) := by unfold uu ff fg;field_simp;unfold DD;ring
      _≤(3*ff A (rh d A y)-fg A (rh d A y)*‖y-RN A‖^2)/2+qq A*ww ‖y-RN A‖ := by gcongr
      _=_ := by simp [ns,mul_sum]
  rw [sum_add_distrib] at c;rw [sum_sub_distrib];/-> c : ∑ x ∈ range 6, uu x (rh d x y) (rh d x y) + ∑ x ∈ range 6, ZZ x / rh d x y ≤ …  ⊢ … ≤ (∑ x, FG d x y - ∑ x, FF d x y ^ 2) / 2 + ∑ A ∈ range 6, qq A * ww ‖y - RN A‖ -/ linarith
lemma fd {d} (h:d≠0) (i k) (x:Cf):HasLineDerivAt ℝ (fun x:Cf=>FF d k (x i)) (FG d k (x i)) x (dr i k) := by
  refine HasDerivAt.fun_sum fun A m=>?_
  --> A : ℕ;  m : A ∈ range 6
  --> ⊢ HasDerivAt (fun t => ff A (rh d A ((x + t • dr i k) i)) * (((x + t • dr i k) i).ofLp k - (RN A).ofLp k)) (ff A (rh d A (x i)) - fg A (rh d A (x i)) * ((x i).ofLp k - (RN A).ofLp k) ^ 2) 0
  have r:=rp h A (x i);have D:=dp F m r.le
  --> r : 0 < rh d A (x i);  D : 0 < DD A (rh d A (x i))
  have L (j):HasDerivAt (fun t:ℝ=>(x+t•dr i k) i j-RN A j) (if j=k then 1 else 0) 0 :=
    ((((hasDerivAt_id' (0:ℝ)).mul_const (dr i k i j)).const_add (x i j)).sub_const _).congr_deriv (by simp [dr])
  have R:HasDerivAt (fun t:ℝ=>rh d A ((x+t•dr i k) i)) ((x i k-RN A k)/rh d A (x i)) 0 := by
    simp only [rh,ns]
    --> ⊢ HasDerivAt (fun t => √(∑ x_1, ((x + t • dr i k) i - RN A).ofLp x_1 ^ 2 + d ^ 2)) (((x i).ofLp k - (RN A).ofLp k) / √(∑ x_1, (x i - RN A).ofLp x_1 ^ 2 + d ^ 2)) 0
    refine (((HasDerivAt.fun_sum (u:=univ) fun j _=>(L j).fun_pow 2).add_const (d^2)).sqrt (by positivity)).congr_deriv ?_
    --> ⊢ (∑ i_1, ↑2 * (((x + 0 • dr i k) i).ofLp i_1 - (RN A).ofLp i_1) ^ (2 - 1) * if i_1 = k then 1 else 0) / (2 * √(∑ i_1, (((x + 0 • dr i k) i).ofLp i_1 - (RN A).ofLp i_1) ^ 2 + d ^ 2)) = ((x i).ofLp k - (RN A).ofLp k) / …
    simp;/-> ⊢ 2 * ((x i).ofLp k - (RN A).ofLp k) / (2 * √(∑ x_1, ((x i).ofLp x_1 - (RN A).ofLp x_1) ^ 2 + d ^ 2)) = ((x i).ofLp k - (RN A).ofLp k) / √(∑ x_1, ((x i).ofLp x_1 - (RN A).ofLp x_1) ^ 2 + d ^ 2) -/ field_simp
  have E:HasDerivAt (fun t:ℝ=>DD A (rh d A ((x+t•dr i k) i))) _ 0 := (((R.const_mul (pb A)).const_add 1).fun_add ((R.fun_pow 2).const_mul (pc A))).fun_add ((R.fun_pow 6).const_mul (pe A))
  --> E : HasDerivAt (fun t => DD A (rh d A ((x + t • dr i k) i))) (pb A * (((x i).ofLp k - (RN A).ofLp k) / rh d A (x i)) + pc A * (↑2 * rh d A ((x + 0 • dr i k) i) ^ (2 - 1) * (((x i).ofLp k - (RN A).ofLp k) / rh d A (x i))) + pe A * (↑6 * rh d A ((x + 0 • dr i k) i) ^ (6 - 1) * (((x i).ofLp k - (RN A).ofLp k) / rh d A (x i)))) 0
  refine (((hasDerivAt_const _ (ZZ A)).fun_div (R.fun_mul E) (by simp [r.ne',D.ne'])).fun_mul (L k)).congr_deriv ?_
  simp [ff,fg];field_simp;/-> ⊢ ZZ A * (-(((x i).ofLp k - (RN A).ofLp k) ^ 2 * (DD A (rh d A (x i)) + rh d A (x i) * (pb A + rh d A (x i) * pc A * 2 + rh d A (x i) ^ 5 * pe A * 6))) + rh d A (x i) ^ 2 * DD A (rh d A (x i))) = ZZ A * (rh d A (x i) ^ 2 * DD A (rh d A (x i)) - ((x i).ofLp k - (RN A).ofLp k) ^ 2 * (DD A (rh d A (x i)) + rh d A (x i) * (pb A + rh d A (x i) * pc A * 2 + rh d A (x i) ^ 5 * pe A * 6))) -/ ring
lemma pd {ι} [Fintype ι] (q:ι→ℝ) (P:ι→Space):0≤∑i,∑j,q i*q j*ww ‖P i-P j‖ := by
  simp only [ww,mul_sum];rw [sum_comm_cycle];refine sum_nonneg fun k m=>?_
  --> k : ℕ;  m : k ∈ range 5  ⊢ 0 ≤ ∑ x, ∑ y, q x * q y * (wc k * rexp (-wa k * ‖P x - P y‖ ^ 2))
  obtain ⟨a,b⟩:=F.2.1 k (mem_range.1 m)
  --> a : 0 < wc k;  b : 0 < wa k
  have p:0<2*wa k+2*wa k := by positivity
  have H:=(hu fun i=>hu fun j=>(gg p (P i) (P j)).mul (q i*q j)).mul (wc k)
  --> H : HI (fun x => wc k * ∑ i, ∑ i_1, q i * q i_1 * (ga (2 * wa k) (P i) x * ga (2 * wa k) (P i_1) x)) (wc k * ∑ i, ∑ i_1, q i * q i_1 * (ga (2 * wa k * (2 * wa k) / (2 * wa k + 2 * wa k)) (P i_1) (P i) * ms (2 * wa k + 2 * wa k)))
  have e:2*wa k*(2*wa k)/(2*wa k+2*wa k)=wa k := by field_simp;/-> ⊢ 2 = 1 + 1 -/ ring
  refine nonneg_of_mul_nonneg_left ?_ (msp p)
  --> ⊢ 0 ≤ (∑ x, ∑ y, q x * q y * (wc k * rexp (-wa k * ‖P x - P y‖ ^ 2))) * ms (2 * wa k + 2 * wa k)
  refine le_of_le_of_eq (by positivity) (H.to (g:=fun y=>wc k*(∑i,q i*ga (2*wa k) (P i) y)^2) (fun y=>?_) ?_).2
  --> y : Space
  --> ⊢ wc k * ∑ i, ∑ i_1, q i * q i_1 * (ga (2 * wa k) (P i) y * ga (2 * wa k) (P i_1) y) = wc k * (∑ i, q i * ga (2 * wa k) (P i) y) ^ 2
  · rw [sq,sum_mul_sum];congr 1;sc i;sc j;/-> i : ι;  x✝¹ : i ∈ univ;  j : ι;  x✝ : j ∈ univ  ⊢ q i * q j * (ga (2 * wa k) (P i) y * ga (2 * wa k) (P j) y) = q i * ga (2 * wa k) (P i) y * (q j * ga (2 * wa k) (P j) y) -/ ring
  --> ⊢ wc k * ∑ i, ∑ i_1, q i * q i_1 * (ga (2 * wa k * (2 * wa k) / (2 * wa k + 2 * wa k)) (P i_1) (P i) * ms (2 * wa k + 2 * wa k)) = …
  · simp only [e,ga,mul_sum,sum_mul];sc i;sc j;/-> i : ι;  x✝¹ : i ∈ univ;  j : ι;  x✝ : j ∈ univ  ⊢ wc k * (q i * q j * (rexp (-wa k * ‖P i - P j‖ ^ 2) * ms (2 * wa k + 2 * wa k))) = q i * q j * (wc k * rexp (-wa k * ‖P i - P j‖ ^ 2)) * ms (2 * wa k + 2 * wa k) -/ ring
lemma rep (x:Cf) (I:∀i j,i≠j→x i≠x j):-40.3449-12*eps+∑i,∑A∈range 6,qq A*ww ‖x i-RN A‖≤(∑i,∑j,1/‖x j-x i‖)/2+nn := by
  have a:=pd F (Sum.elim (fun _:Fin 12=>1) fun A:Fin 6=> -qq A) (Sum.elim x fun A=>RN A)
  --> a : 0 ≤ ∑ i, ∑ j, Sum.elim (fun x => 1) (fun A => -qq ↑A) i * Sum.elim (fun x => 1) (fun A => -qq ↑A) j * ww ‖Sum.elim x (fun A => RN ↑A) i - Sum.elim x (fun A => RN ↑A) j‖
  have b:=F.2.2.2.2.2.2.2.2.2.1
  --> b : -40.3449 ≤ 12 * eps - 6 * ww 0 - (∑ A ∈ range 6, ∑ B ∈ range 6, qq A * qq B * ww (if A = B then 0 else dd A B)) / 2 + nn
  have e (A B):(if A=B then 0 else dd A B)=‖RN A-RN B‖ := by split_ifs with h <;> simp [h,de]
  have c:∑i,∑j,ww ‖x i-x j‖≤∑i,∑j,(1/‖x j-x i‖+if i=j then ww 0 else 0) := by
    gcongr with i _ j
    --> i : Fin 12;  a✝¹ : i ∈ univ;  j : Fin 12;  a✝ : j ∈ univ
    --> ⊢ ww ‖x i - x j‖ ≤ 1 / ‖x j - x i‖ + if i = j then ww 0 else 0
    by_cases h:i=j
    --> h : i = j
    · simp [h]
    --> h : ¬i = j
    · rw [if_neg h,add_zero,norm_sub_rev (x j)];/-> ⊢ ww ‖x i - x j‖ ≤ 1 / ‖x i - x j‖ -/ exact wl F (norm_sub_pos_iff.2 (I i j h))
  simp [Fintype.sum_sum_type,sum_add_distrib,norm_sub_rev (RN _) (x _)] at a c
  --> a : 0 ≤ ∑ x_1, ∑ a₁, ww ‖x x_1 - x a₁‖ + -∑ x_1, ∑ x_2, qq ↑x_1 * ww ‖x x_2 - RN ↑x_1‖ + (∑ x, ∑ x_1, qq ↑x * qq ↑x_1 * ww ‖RN ↑x - RN ↑x_1‖ + -∑ x_1, ∑ x_2, qq ↑x_2 * ww ‖x x_1 - RN ↑x_2‖)
  --> c : ∑ i, ∑ j, ww ‖x i - x j‖ ≤ ∑ x_1, ∑ x_2, ‖x x_2 - x x_1‖⁻¹ + 12 * ww 0
  simp only [e,sum_range,one_div] at b ⊢
  --> b : -40.3449 ≤ 12 * eps - 6 * ww 0 - (∑ i, ∑ i_1, qq ↑i * qq ↑i_1 * ww ‖RN ↑i - RN ↑i_1‖) / 2 + nn
  --> ⊢ -40.3449 - 12 * eps + ∑ x_1, ∑ i, qq ↑i * ww ‖x x_1 - RN ↑i‖ ≤ (∑ x_1, ∑ x_2, ‖x x_2 - x x_1‖⁻¹) / 2 + nn
  have:=sum_comm (s:=univ) (t:=univ) (f:=fun i (A:Fin 6)=>qq A*ww ‖x i-RN A‖)
  --> this : ∑ x_1, ∑ y, qq ↑y * ww ‖x x_1 - RN ↑y‖ = ∑ y, ∑ x_1, qq ↑y * ww ‖x x_1 - RN ↑y‖
  linarith
lemma low {ψ} (S:Mo.IsState ψ):-40.3449≤Mo.energy ψ := by
  have ae:∀ᵐx:Cf,∀i j,i≠j→x i≠x j := by
    simp only [Filter.eventually_all];intro i j h
    --> i j : Fin 12;  h : i ≠ j  ⊢ ∀ᵐ (x : Cf), x i ≠ x j
    have:=Measure.addHaar_submodule (volume:Measure Cf) (LinearMap.eqLocus (LinearMap.proj i:Cf→ₗ[ℝ]Space) (LinearMap.proj j)) (fun e=>by
      --> e : (LinearMap.proj i).eqLocus (LinearMap.proj j) = ⊤  ⊢ False
      have:=Submodule.eq_top_iff'.1 e (dr i 0)
      --> this : dr i 0 ∈ (LinearMap.proj i).eqLocus (LinearMap.proj j)
      simp [dr,h.symm] at this)
    --> this : volume ↑((LinearMap.proj i).eqLocus (LinearMap.proj j)) = 0
    rw [ae_iff];simp only [not_not];/-> ⊢ volume {a | a i = a j} = 0 -/ exact this
  let W (d:ℝ):=∑A∈range 6,ZZ A*∑i,∫x,(rh d A (x i))⁻¹*ψ x^2
  have r0 (A y):rh 0 A y=‖y-RN A‖ := by simp [rh]
  have C:=S.1.continuous
  --> C : Continuous ψ
  have c:ContinuousAt W 0 := by
    refine tendsto_finset_sum _ fun A _=>Filter.Tendsto.const_mul _ (tendsto_finset_sum _ fun i _=>?_)
    --> A : ℕ;  x✝¹ : A ∈ range 6;  i : Fin 12;  x✝ : i ∈ univ
    --> ⊢ Filter.Tendsto (fun d => ∫ (x : Fin 12 → Space), (rh d A (x i))⁻¹ * ψ x ^ 2) (nhds 0) (nhds (∫ (x : Fin 12 → Space), (rh 0 A (x i))⁻¹ * ψ x ^ 2))
    have n:∀ᵐx:Cf,x i≠RN A := Measure.ae_eval_ne _ _ _
    refine continuousAt_of_dominated (F:=fun d (x:Cf)=>(rh d A (x i))⁻¹*ψ x^2) (.of_forall fun d=>Measurable.aestronglyMeasurable (by unfold rh;fun_prop)) (.of_forall fun d=>n.mono fun x h=>?_) (sn S i (RN A)) (n.mono fun x h=>?_)
    --> d : ℝ;  x : Cf;  h : x i ≠ RN A  ⊢ ‖(rh d A (x i))⁻¹ * ψ x ^ 2‖ ≤ ψ x ^ 2 / ‖x i - RN A‖
    · rw [norm_of_nonneg (by unfold rh;positivity),inv_mul_eq_div]
      --> ⊢ ψ x ^ 2 / rh d A (x i) ≤ ψ x ^ 2 / ‖x i - RN A‖
      exact div_le_div_of_nonneg_left (sq_nonneg _) (norm_sub_pos_iff.2 h) (rg _ _ _)
    --> x : Cf;  h : x i ≠ RN A  ⊢ ContinuousAt (fun x_1 => (rh x_1 A (x i))⁻¹ * ψ x ^ 2) 0
    · exact (ContinuousAt.inv₀ (by unfold rh;fun_prop) (by simpa [r0,sub_eq_zero] using h)).mul continuousAt_const
  have K (d) (h:d≠0):W d≤En ψ+W 0+40.3449 := by
    have r (A y):=(rp h A y).ne'
    --> r : ∀ (A : ℕ) (y : Space), rh d A y ≠ 0
    have cr (A i):Continuous fun x:Cf=>rh d A (x i) := by unfold rh;/-> ⊢ Continuous fun x => √(‖x i - RN A‖ ^ 2 + d ^ 2) -/ fun_prop
    have cf (A) (m:A∈range 6) (i):(Continuous fun x:Cf=>ff A (rh d A (x i)))∧Continuous fun x:Cf=>fg A (rh d A (x i)) := by
      constructor <;> exact Continuous.div (by (try unfold DD);fun_prop) (by unfold DD;fun_prop) fun x=>by simp [r,(dp F m (rp h A (x i)).le).ne']
    have a (i k):Continuous fun x:Cf=>FF d k (x i) := continuous_finset_sum _ fun A m=>(cf A m i).1.mul (by fun_prop)
    have b (i k):Continuous fun x:Cf=>FG d k (x i) := continuous_finset_sum _ fun A m=>(cf A m i).1.sub ((cf A m i).2.mul (by fun_prop))
    have L:=hs (range 6) fun A _=>(hu fun i=>hi (s2 S (g:=fun x=>(rh d A (x i))⁻¹) ((cr A i).inv₀ fun _=>r _ _))).mul (ZZ A)
    --> L : HI (fun x => ∑ i ∈ range 6, ZZ i * ∑ i_1, (rh d i (x i_1))⁻¹ * ψ x ^ 2) (∑ i ∈ range 6, ZZ i * ∑ i_1, ∫ (x : Cf), (rh d i (x i_1))⁻¹ * ψ x ^ 2)
    have R:=((((hu fun i=>hu fun k=>hi (s2 S (g:=fun x=>FG d k (x i)-FF d k (x i)^2) ((b i k).sub ((a i k).pow 2)))).div 2).add (hi (sv S))).add (hs (range 6) fun A _=>(hu fun i=>hi (sn S i (RN A))).mul (ZZ A))).add ((s1 S).mul 40.3449)
    --> R : HI (fun x => (∑ i, ∑ i_1, (FG d i_1 (x i) - FF d i_1 (x i) ^ 2) * ψ x ^ 2) / 2 + Mo.potential x * ψ x ^ 2 + ∑ i ∈ range 6, ZZ i * ∑ i_1, ψ x ^ 2 / ‖x i_1 - RN i‖ + 40.3449 * ψ x ^ 2) ((((∑ i, ∑ i_1, ∫ (x : Cf), (FG d i_1 (x i) - FF d i_1 (x i) ^ 2) * ψ x ^ 2) / 2 + ∫ (x : Cf), Mo.potential x * ψ x ^ 2) + ∑ i ∈ range 6, ZZ i * ∑ i_1, ∫ (x : Cf), ψ x ^ 2 / ‖x i_1 - RN i‖) + 40.3449 * 1)
    have M:=integral_mono_ae L.1 R.1 (ae.mono fun x I=>by
      --> x : Cf;  I : ∀ (i j : Fin 12), i ≠ j → x i ≠ x j
      --> ⊢ (fun x => ∑ i ∈ range 6, ZZ i * ∑ i_1, (rh d i (x i_1))⁻¹ * ψ x ^ 2) x ≤ (fun x => (∑ i, ∑ i_1, (FG d i_1 (x i) - FF d i_1 (x i) ^ 2) * ψ x ^ 2) / 2 + Mo.potential x * ψ x ^ 2 + ∑ i ∈ range 6, ZZ i * ∑ i_1, ψ x ^ 2 / ‖x i_1 - RN i‖ + 40.3449 * ψ x ^ 2) x
      have u:=rep F x I
      --> u : -40.3449 - 12 * eps + ∑ i, ∑ A ∈ range 6, qq A * ww ‖x i - RN A‖ ≤ (∑ i, ∑ j, 1 / ‖x j - x i‖) / 2 + nn
      have v:=sum_le_sum (s:=univ) fun i _=>one F h (x i)
      --> v : ∑ i, (eps + ∑ A ∈ range 6, ZZ A / rh d A (x i)) ≤ ∑ i, ((∑ k, (FG d k (x i) - FF d k (x i) ^ 2)) / 2 + ∑ A ∈ range 6, qq A * ww ‖x i - RN A‖)
      simp only [sum_add_distrib,←sum_div] at v
      --> v : ∑ x, eps + ∑ x_1, ∑ A ∈ range 6, ZZ A / rh d A (x x_1) ≤ (∑ i, ∑ k, (FG d k (x i) - FF d k (x i) ^ 2)) / 2 + ∑ x_1, ∑ A ∈ range 6, qq A * ww ‖x x_1 - RN A‖
      rw [sum_comm] at v
      --> v : ∑ x, eps + ∑ y ∈ range 6, ∑ x_1, ZZ y / rh d y (x x_1) ≤ …
      simp only [div_eq_mul_inv (ZZ _),←mul_sum,sum_const,card_univ,Fintype.card_fin,nsmul_eq_mul,Nat.cast_ofNat] at v
      --> v : 12 * eps + ∑ x_1 ∈ range 6, ZZ x_1 * ∑ i, (rh d x_1 (x i))⁻¹ ≤ …
      simp only [div_eq_inv_mul (ψ x^2),←sum_mul,←mul_assoc,pot,one_div] at u ⊢
      --> u : -40.3449 - 12 * eps + ∑ i, ∑ A ∈ range 6, qq A * ww ‖x i - RN A‖ ≤ (∑ x_1, ∑ x_2, ‖x x_2 - x x_1‖⁻¹) / 2 + nn
      --> ⊢ (∑ i ∈ range 6, ZZ i * ∑ i_1, (rh d i (x i_1))⁻¹) * ψ x ^ 2 ≤ (∑ i, ∑ i_1, …) * ψ x ^ 2 / 2 + ((∑ x_1, ∑ x_2, ‖x x_2 - x x_1‖⁻¹) / 2 - ∑ x_1 ∈ range 6, ZZ x_1 * ∑ x_2, ‖x x_2 - RN x_1‖⁻¹ + nn) * ψ x ^ 2 + (∑ i ∈ range 6, ZZ i * ∑ i_1, ‖x i_1 - RN i‖⁻¹) * ψ x ^ 2 + 40.3449 * ψ x ^ 2
      linarith [mul_le_mul_of_nonneg_right (add_le_add u v) (sq_nonneg (ψ x))])
    --> M : ∫ (x : Cf), ∑ i ∈ range 6, ZZ i * ∑ i_1, (rh d i (x i_1))⁻¹ * ψ x ^ 2 ≤ ∫ (x : Cf), (∑ i, ∑ i_1, (FG d i_1 (x i) - FF d i_1 (x i) ^ 2) * ψ x ^ 2) / 2 + Mo.potential x * ψ x ^ 2 + ∑ i ∈ range 6, ZZ i * ∑ i_1, ψ x ^ 2 / ‖x i_1 - RN i‖ + 40.3449 * ψ x ^ 2
    rw [L.2,R.2] at M
    --> M : ∑ i ∈ range 6, ZZ i * ∑ i_1, ∫ (x : Cf), (rh d i (x i_1))⁻¹ * ψ x ^ 2 ≤ (((∑ i, ∑ i_1, ∫ (x : Cf), …) / 2 + ∫ (x : Cf), Mo.potential x * ψ x ^ 2) + ∑ i ∈ range 6, ZZ i * ∑ i_1, ∫ (x : Cf), ψ x ^ 2 / ‖x i_1 - RN i‖) + 40.3449 * 1
    have:=sum_le_sum (s:=univ) fun i _=>sum_le_sum (s:=univ) fun k _=>ibp S _ (a i k) (b i k) (fd F h i k)
    --> this : ∑ i, ∑ i_1, ∫ (x : Cf), (FG d i_1 (x i) - FF d i_1 (x i) ^ 2) * ψ x ^ 2 ≤ ∑ i, ∑ i_1, ∫ (x : Cf), (fderiv ℝ ψ x) (dr i i_1) ^ 2
    simp only [W,En,r0,inv_mul_eq_div] at M ⊢;/-> M : ∑ x ∈ range 6, ZZ x * ∑ x_1, ∫ (x_2 : Cf), ψ x_2 ^ 2 / rh d x (x_2 x_1) ≤ …  ⊢ ∑ x ∈ range 6, ZZ x * ∑ x_1, ∫ (x_2 : Fin 12 → Space), ψ x_2 ^ 2 / rh d x (x_2 x_1) ≤ (((∑ i, ∑ k, ∫ (x : Cf), (fderiv ℝ ψ x) (dr i k) ^ 2) / 2 + ∫ (x : Fin 12 → Space), Mo.potential x * ψ x ^ 2) + ∑ x ∈ range 6, ZZ x * ∑ x_1, ∫ (x_2 : Fin 12 → Space), ψ x_2 ^ 2 / ‖x_2 x_1 - RN x‖) + 40.3449 -/ linarith
  have:=le_of_tendsto (c.continuousWithinAt (s:={0}ᶜ)) (eventually_nhdsWithin_of_forall K)
  --> this : W 0 ≤ En ψ + W 0 + 40.3449
  rw [en S];/-> ⊢ -40.3449 ≤ En ψ -/ linarith
end
lemma nor {ψ:Cf→ℝ} {E} (a:ContDiff ℝ (⊤:ℕ∞) ψ) (b:HasCompactSupport ψ) (c:Pauli 6 ψ) (p:0<∫x,ψ x^2) (e:En ψ<E*∫x,ψ x^2):∃φ,Mo.IsState φ∧Mo.energy φ<E := by
  obtain ⟨t,h⟩:∃t:ℝ,t^2=(∫x,ψ x^2)⁻¹ := ⟨_,sq_sqrt (by positivity)⟩
  have S:Mo.IsState fun x=>t*ψ x := ⟨contDiff_const.mul a,b.mul_left,fun i j u v x=>by simp [c i j u v x],by simp [mul_pow,integral_const_mul,h,p.ne']⟩
  refine ⟨_,S,?_⟩
  --> ⊢ (Mo.energy fun x => t * ψ x) < E
  rw [en S];refine lt_of_eq_of_lt ?_ ((div_lt_iff₀ p).2 e)
  --> ⊢ (En fun x => t * ψ x) = En ψ / ∫ (x : Cf), ψ x ^ 2
  simp only [En,fderiv_const_mul (a.differentiable (by simp) _),ContinuousLinearMap.smul_apply,smul_eq_mul,mul_pow,mul_left_comm (Mo.potential _),integral_const_mul,←mul_sum,h];/-> ⊢ ((∫ (x : Cf), ψ x ^ 2)⁻¹ * ∑ i, ∑ i_1, ∫ (a : Cf), (fderiv ℝ ψ a) (dr i i_1) ^ 2) / 2 + (∫ (x : Cf), ψ x ^ 2)⁻¹ * ∫ (a : Fin 12 → Space), Mo.potential a * ψ a ^ 2 = ((∑ i, ∑ k, ∫ (x : Cf), (fderiv ℝ ψ x) (dr i k) ^ 2) / 2 + ∫ (x : Fin 12 → Space), Mo.potential x * ψ x ^ 2) / ∫ (x : Cf), ψ x ^ 2 -/ ring
lemma dct {g:Cf→ℝ} (I:Integrable g) {c:Cf→ℝ} (a:Continuous c) (b:HasCompactSupport c):(∀t:ℝ,Integrable fun x=>c (t•x)*g x)∧Continuous fun t:ℝ=>∫x,c (t•x)*g x := by
  obtain ⟨C,h⟩:=a.bounded_above_of_compact_support b
  --> C : ℝ;  h : ∀ (x : Cf), ‖c x‖ ≤ C
  have J (t:ℝ):Integrable fun x=>c (t•x)*g x := I.bdd_mul (Continuous.aestronglyMeasurable (by fun_prop)) (.of_forall fun _=>h _)
  exact ⟨J,continuous_of_dominated (fun t=>(J t).1) (fun t=>.of_forall fun x=>by rw [norm_mul];gcongr;exact h _) (I.norm.const_mul C) (.of_forall fun x=>by fun_prop)⟩
lemma cut {ψ:Cf→ℝ} {E} (a:ContDiff ℝ (⊤:ℕ∞) ψ) (P:Pauli 6 ψ) (p:0<∫x,ψ x^2) (K:∀i k,Integrable fun x=>fderiv ℝ ψ x (dr i k)^2) (V:Integrable fun x=>Mo.potential x*ψ x^2) (e:En ψ<E*∫x,ψ x^2):∃φ,Mo.IsState φ∧Mo.energy φ<E := by
  have N:=Integrable.of_integral_ne_zero p.ne'
  --> N : Integrable (fun a => ψ a ^ 2) volume
  obtain ⟨c,s,b,z,y⟩:∃c:Cf→ℝ,ContDiff ℝ (⊤:ℕ∞) c∧HasCompactSupport c∧c 0=1∧∀(σ:Equiv.Perm (Fin 12)) x,c (x∘σ)=c x := by
    let B:ContDiffBump (0:Space):=⟨1,2,one_pos,one_lt_two⟩
    refine ⟨fun x=>∏i,B (x i),contDiff_prod fun i _=>B.contDiff.comp (by fun_prop),.intro (isCompact_univ_pi fun _=>B.hasCompactSupport) fun x h=>?_,prod_eq_one fun _ _=>B.one_of_mem_closedBall (by simp [B]),fun σ x=>Equiv.prod_comp σ fun i=>B (x i)⟩
    --> x : Cf;  h : x ∉ Set.univ.pi fun x => tsupport ↑B  ⊢ ∏ i, ↑B (x i) = 0
    rw [Set.mem_univ_pi,not_forall] at h
    --> h : ∃ x_1, x x_1 ∉ tsupport ↑B
    obtain ⟨i,h⟩:=h;/-> i : Fin 12;  h : x i ∉ tsupport ↑B -/ exact prod_eq_zero (mem_univ i) (image_eq_zero_of_notMem_tsupport h)
  let f (t:ℝ) (x:Cf):=c (t•x)*ψ x
  have f0:f 0=ψ := by simp [f,z]
  have D {g:Cf→ℝ} (I:Integrable g):=dct I (c:=fun x=>c x*c x) (s.continuous.mul s.continuous) b.mul_left
  --> D : ∀ {g : Cf → ℝ}, Integrable g volume → (∀ (t : ℝ), Integrable (fun x => c (t • x) * c (t • x) * g x) volume) ∧ Continuous fun t => ∫ (x : Cf), c (t • x) * c (t • x) * g x
  have n:Continuous fun t=>∫x,f t x^2 := (D N).2.congr fun t=>by congr 1;ext x;simp only [f];/-> t : ℝ;  x : Cf  ⊢ c (t • x) * c (t • x) * ψ x ^ 2 = (c (t • x) * ψ x) ^ 2 -/ ring
  have v:Continuous fun t=>∫x,Mo.potential x*f t x^2 := (D V).2.congr fun t=>by congr 1;ext x;simp only [f];/-> t : ℝ;  x : Cf  ⊢ c (t • x) * c (t • x) * (Mo.potential x * ψ x ^ 2) = Mo.potential x * (c (t • x) * ψ x) ^ 2 -/ ring
  have w:Continuous fun t=>En (f t) := by
    refine ((continuous_finset_sum _ fun i _=>continuous_finset_sum _ fun k _=>?_).div_const 2).add v
    --> i : Fin 12;  x✝¹ : i ∈ univ;  k : Fin 3;  x✝ : k ∈ univ
    --> ⊢ Continuous fun t => ∫ (x : Cf), (fderiv ℝ (f t) x) (dr i k) ^ 2
    have K:=K i k
    --> K : Integrable (fun x => (fderiv ℝ ψ x) (dr i k) ^ 2) volume
    generalize dr i k=u at K ⊢
    --> u : Cf;  K : Integrable (fun x => (fderiv ℝ ψ x) u ^ 2) volume
    --> ⊢ Continuous fun t => ∫ (x : Cf), (fderiv ℝ (f t) x) u ^ 2
    have c1:Continuous fun x=>fderiv ℝ c x u := (s.continuous_fderiv (by simp)).clm_apply continuous_const
    have c2:Continuous fun x=>fderiv ℝ ψ x u := (a.continuous_fderiv (by simp)).clm_apply continuous_const
    have A:=dct N (c1.mul c1) (b.fderiv_apply ℝ u).mul_left
    --> A : (∀ (t : ℝ), Integrable (fun x => ((fun x => (fderiv ℝ c x) u) * fun x => (fderiv ℝ c x) u) (t • x) * ψ x ^ 2) volume) ∧ Continuous fun t => ∫ (x : Cf), ((fun x => (fderiv ℝ c x) u) * fun x => (fderiv ℝ c x) u) (t • x) * ψ x ^ 2
    have B:=dct (((memLp_two_iff_integrable_sq a.continuous.aestronglyMeasurable).2 N).integrable_mul ((memLp_two_iff_integrable_sq c2.aestronglyMeasurable).2 K)) (c1.mul s.continuous) b.mul_left
    --> B : (∀ (t : ℝ), Integrable (fun x => ((fun x => (fderiv ℝ c x) u) * c) (t • x) * (ψ * fun x => (fderiv ℝ ψ x) u) x) volume) ∧ Continuous fun t => ∫ (x : Cf), ((fun x => (fderiv ℝ c x) u) * c) (t • x) * (ψ * fun x => (fderiv ℝ ψ x) u) x
    refine ((((continuous_pow 2).mul A.2).add ((continuous_const_mul (2:ℝ)).mul B.2)).add (D K).2).congr fun t=>?_
    --> t : ℝ
    --> ⊢ ((((fun a => a ^ 2) * fun t => ∫ (x : Cf), ((fun x => (fderiv ℝ c x) u) * fun x => (fderiv ℝ c x) u) (t • x) * ψ x ^ 2) + (fun x => 2 * x) * fun t => ∫ (x : Cf), ((fun x => (fderiv ℝ c x) u) * c) (t • x) * (ψ * fun x => (fderiv ℝ ψ x) u) x) + fun t => ∫ (x : Cf), c (t • x) * c (t • x) * (fun x => (fderiv ℝ ψ x) u ^ 2) x) t = …
    refine (((((hi (A.1 t)).mul (t^2)).add ((hi (B.1 t)).mul (2*t))).add (hi ((D K).1 t))).to (fun x=>?_) rfl).2.symm
    --> x : Cf
    --> ⊢ t ^ 2 * (… * ψ x ^ 2) + 2 * t * (… * (ψ * fun x => (fderiv ℝ ψ x) u) x) + … = (fderiv ℝ (f t) x) u ^ 2
    have d:HasFDerivAt (f t) _ x := ((s.differentiable (by simp) (t•x)).hasFDerivAt.comp x ((hasFDerivAt_id (𝕜:=ℝ) x).const_smul t)).mul (a.differentiable (by simp) x).hasFDerivAt
    --> d : HasFDerivAt (f t) ((c ∘ HSMul.hSMul t) x • fderiv ℝ ψ x + ψ x • fderiv ℝ c (t • x) ∘SL (t • ContinuousLinearMap.id ℝ Cf)) x
    rw [d.fderiv];simp;/-> ⊢ t ^ 2 * ((fderiv ℝ c (t • x)) u * (fderiv ℝ c (t • x)) u * ψ x ^ 2) + 2 * t * ((fderiv ℝ c (t • x)) u * c (t • x) * (ψ x * (fderiv ℝ ψ x) u)) + c (t • x) * c (t • x) * (fderiv ℝ ψ x) u ^ 2 = (c (t • x) * (fderiv ℝ ψ x) u + ψ x * (t * (fderiv ℝ c (t • x)) u)) ^ 2 -/ ring
  rw [←f0] at p e
  --> e : En (f 0) < E * ∫ (x : Cf), f 0 x ^ 2;  p : 0 < ∫ (x : Cf), f 0 x ^ 2
  obtain ⟨t,h,u,v⟩:=(((n.tendsto 0).eventually_const_lt p).and ((w.tendsto 0).eventually_lt ((n.tendsto 0).const_mul E) e)).exists_gt
  --> t : ℝ;  h : 0 < t;  u : 0 < ∫ (x : Cf), f t x ^ 2;  v : En (f t) < E * ∫ (x : Cf), f t x ^ 2
  refine nor (ψ:=f t) (by unfold f;fun_prop) (b.comp_smul h.ne').mul_right (fun i j u v x=>?_) u v
  --> i j : Fin 12;  u : i ≠ j;  v : ↑i < 6 ↔ ↑j < 6;  x : Fin 12 → Space
  --> ⊢ f t (x ∘ ⇑(Equiv.swap i j)) = -f t x
  change c ((t•x)∘Equiv.swap i j)*_=_
  --> ⊢ c ((t • x) ∘ ⇑(Equiv.swap i j)) * ψ (x ∘ ⇑(Equiv.swap i j)) = -f t x
  rw [y,P i j u v,mul_neg]
def bs (a:ℕ):=ga (ex a) (vc (YY a))
def ob (i:ℕ) (y:Space):=∑a∈range 44,CC i a*bs a y
def od (i:ℕ) (k:Fin 3) (y:Space):=∑a∈range 44,CC i a*(-2*ex a*(y k-YY a k)*bs a y)
lemma os (i):ContDiff ℝ (⊤:ℕ∞) (ob i) := by unfold ob bs ga;simp only [ns];/-> ⊢ ContDiff ℝ ↑⊤ fun y => ∑ x ∈ range 44, CC i x * rexp (-ex x * ∑ x_1, (y - vc (YY x)).ofLp x_1 ^ 2) -/ fun_prop
lemma odd (i k y):HasDerivAt (fun t:ℝ=>ob i (y+t•EuclideanSpace.single k 1)) (od i k y) 0 := by
  refine HasDerivAt.fun_sum fun a _=>HasDerivAt.const_mul _ ?_
  --> a : ℕ;  x✝ : a ∈ range 44
  --> ⊢ HasDerivAt (fun t => bs a (y + t • EuclideanSpace.single k 1)) (-2 * ex a * (y.ofLp k - YY a ↑k) * bs a y) 0
  refine (((((hasDerivAt_id' (0:ℝ)).smul_const (EuclideanSpace.single k (1:ℝ))).const_add y).sub_const (vc (YY a))).norm_sq.const_mul (-ex a)).exp.congr_deriv ?_
  --> ⊢ rexp (-ex a * ‖y + 0 • EuclideanSpace.single k 1 - vc (YY a)‖ ^ 2) * (-ex a * (2 * inner ℝ (y + 0 • EuclideanSpace.single k 1 - vc (YY a)) (1 • EuclideanSpace.single k 1))) = -2 * ex a * (y.ofLp k - YY a ↑k) * bs a y
  simp [bs,ga,EuclideanSpace.inner_single_right,vc];/-> ⊢ rexp (-(ex a * ‖y - WithLp.toLp 2 fun k => YY a ↑k‖ ^ 2)) * (ex a * (2 * (y.ofLp k - YY a ↑k))) = 2 * ex a * (y.ofLp k - YY a ↑k) * rexp (-(ex a * ‖y - WithLp.toLp 2 fun k => YY a ↑k‖ ^ 2)) -/ ring
lemma gs (k i j):GG k i j=GG k j i := by
  unfold GG;rw [sum_comm];sc a;sc b
  --> a : ℕ;  x✝¹ : a ∈ range 44;  b : ℕ;  x✝ : b ∈ range 44
  --> ⊢ CG k i b * CG k j a * SS b a = CG k j a * CG k i b * SS a b
  simp only [SS,KK,pp,nv];rw [norm_sub_rev];/-> ⊢ CG k i b * CG k j a * (rexp (-(ex b * ex a / (ex b + ex a)) * ‖vc (YY a) - vc (YY b)‖ ^ 2) * ms (ex b + ex a)) = CG k j a * CG k i b * (rexp (-(ex a * ex b / (ex a + ex b)) * ‖vc (YY a) - vc (YY b)‖ ^ 2) * ms (ex a + ex b)) -/ ring_nf
lemma gstep (k i) (v:ℕ→ℝ):∑a∈range 44,∑b∈range 44,CG (k+1) i a*v b*SS a b=∑a∈range 44,∑b∈range 44,CG k i a*v b*SS a b-(if i<k+1 then 0 else GG k i k/GG k k k)*∑a∈range 44,∑b∈range 44,CG k k a*v b*SS a b := by
  simp only [mul_sum,←sum_sub_distrib];sc a;sc b
  --> a : ℕ;  x✝¹ : a ∈ range 44;  b : ℕ;  x✝ : b ∈ range 44
  --> ⊢ CG (k + 1) i a * v b * SS a b = CG k i a * v b * SS a b - … * (CG k k a * v b * SS a b)
  rw [CG];simp only [Nat.add_one_ne_zero,if_false,dite_false,Nat.add_sub_cancel,GG];split_ifs <;> ring
abbrev Pm:=Equiv.Perm (Fin 12)
def Sp (σ:Pm):Prop:=∀i,(σ i).val/6=i.val/6
open Classical in
def sg (σ:Pm):ℝ:=if Sp σ then ((Equiv.Perm.sign σ:ℤ):ℝ) else 0
lemma sps (σ:Pm) {i j:Fin 12} (h:i.val/6=j.val/6):Sp (σ*Equiv.swap i j)↔Sp σ := by
  have H (σ:Pm) (s:Sp σ):Sp (σ*Equiv.swap i j) := fun k=>by rw [Equiv.Perm.mul_apply,s];/-> s : Sp σ;  k : Fin 12  ⊢ ↑((Equiv.swap i j) k) / 6 = ↑k / 6 -/ grind
  exact ⟨fun s=>by simpa using H _ s,H σ⟩
lemma sgs (σ:Pm) {i j:Fin 12} (n:i≠j) (h:i.val/6=j.val/6):sg (σ*Equiv.swap i j)= -sg σ := by
  by_cases s:Sp σ <;> simp [sg,sps σ h,s,n]
lemma sgx (σ:Pm) {i j:Fin 12} (n:i≠j):sg σ*sg (σ*Equiv.swap i j)=if (σ i).val/6=(σ j).val/6 then -sg σ^2 else 0 := by
  by_cases s:Sp σ
  --> s : Sp σ
  · rw [s,s];split_ifs with h
    --> h : ↑i / 6 = ↑j / 6  ⊢ sg σ * sg (σ * Equiv.swap i j) = -sg σ ^ 2
    · rw [sgs σ n h];/-> ⊢ sg σ * -sg σ = -sg σ ^ 2 -/ ring
    --> h : ¬↑i / 6 = ↑j / 6  ⊢ sg σ * sg (σ * Equiv.swap i j) = 0
    · have:¬Sp (σ*Equiv.swap i j) := fun t=>h (by simpa [s j] using (t i).symm)
      simp [sg,this]
  --> s : ¬Sp σ
  · simp [sg,s]
@[irreducible] def AP:Finset Pm:=univ
@[simp] lemma ap (σ):σ∈AP := by unfold AP;/-> ⊢ σ ∈ univ -/ exact mem_univ σ
def oo (i:Fin 12):=ob (i.val%6)
def Ps (x:Cf):=∑σ∈AP,sg σ*∏k,oo (σ k) (x k)
def NN:=∑σ∈AP,sg σ^2
lemma np:0<NN := sum_pos' (fun _ _=>sq_nonneg _) ⟨1,ap _,by simp [sg,Sp]⟩
lemma pss:ContDiff ℝ (⊤:ℕ∞) Ps := ContDiff.sum fun _ _=>contDiff_const.mul (contDiff_prod fun _ _=>(os _).comp (by fun_prop))
lemma pau:Pauli 6 Ps := by
  intro i j n h x
  --> i j : Fin 12;  n : i ≠ j;  h : ↑i < 6 ↔ ↑j < 6;  x : Fin 12 → Space
  --> ⊢ Ps (x ∘ ⇑(Equiv.swap i j)) = -Ps x
  unfold Ps;rw [←sum_neg_distrib]
  --> ⊢ ∑ σ ∈ AP, sg σ * ∏ k, oo (σ k) ((x ∘ ⇑(Equiv.swap i j)) k) = ∑ x_1 ∈ AP, -(sg x_1 * ∏ k, oo (x_1 k) (x k))
  refine sum_equiv (Equiv.mulRight (Equiv.swap i j)) (fun _=>by simp) fun σ _=>?_
  --> σ : Pm;  x✝ : σ ∈ AP
  --> ⊢ … = -(sg ((Equiv.mulRight (Equiv.swap i j)) σ) * ∏ k, oo (((Equiv.mulRight (Equiv.swap i j)) σ) k) (x k))
  simp only [Equiv.coe_mulRight,sgs σ n (by omega),neg_mul,neg_neg]
  --> ⊢ sg σ * ∏ k, oo (σ k) ((x ∘ ⇑(Equiv.swap i j)) k) = sg σ * ∏ k, oo ((σ * Equiv.swap i j) k) (x k)
  rw [←Equiv.prod_comp (Equiv.swap i j)];/-> ⊢ sg σ * ∏ i_1, oo (σ ((Equiv.swap i j) i_1)) ((x ∘ ⇑(Equiv.swap i j)) ((Equiv.swap i j) i_1)) = … -/ simp
lemma dbl {f:Pm→Cf→ℝ} {w:Cf→ℝ} {v:Pm→Pm→ℝ} {u:Pm→ℝ} (H:∀σ τ,HI (fun x=>f σ x*f τ x/w x) (v σ τ)) (e:∀σ,∑τ∈AP,sg σ*sg τ*v σ τ=sg σ^2*u σ):HI (fun x=>(∑σ∈AP,sg σ*f σ x)^2/w x) (∑σ∈AP,sg σ^2*u σ) := by
  refine (hs AP fun σ _=>hs AP fun τ _=>(H σ τ).mul (sg σ*sg τ)).to (fun x=>?_) (by simp only [e])
  --> x : Cf
  --> ⊢ ∑ i ∈ AP, ∑ i_1 ∈ AP, sg i * sg i_1 * (f i x * f i_1 x / w x) = (∑ σ ∈ AP, sg σ * f σ x) ^ 2 / w x
  simp only [sq,sum_mul_sum,sum_div];sc a;sc b;/-> a : Pm;  x✝¹ : a ∈ AP;  b : Pm;  x✝ : b ∈ AP  ⊢ sg a * sg b * (f a x * f b x / w x) = sg a * f a x * (sg b * f b x) / w x -/ ring
lemma av (v:Fin 12→ℝ):∑i,∑σ∈AP,sg σ^2*v (σ i)=NN*∑i,v i := by
  rw [sum_comm,NN,sum_mul];sc σ;/-> σ : Pm;  x✝ : σ ∈ AP  ⊢ ∑ x, sg σ ^ 2 * v (σ x) = sg σ ^ 2 * ∑ i, v i -/ rw [←mul_sum,Equiv.sum_comp]
lemma av2 (v:Fin 12→Fin 12→ℝ):∑i,∑j,∑σ∈AP,sg σ^2*v (σ i) (σ j)=NN*∑i,∑j,v i j := by
  rw [←av];sc i;rw [sum_comm];sc σ;/-> i : Fin 12;  x✝¹ : i ∈ univ;  σ : Pm;  x✝ : σ ∈ AP  ⊢ ∑ x, sg σ ^ 2 * v (σ i) (σ x) = sg σ ^ 2 * ∑ j, v (σ i) j -/ rw [←mul_sum,Equiv.sum_comp]
lemma two {α} [DecidableEq α] (σ τ:Equiv.Perm α) (i j) (h:∀k,k≠j→k≠i→σ k=τ k):τ=σ∨τ=σ*Equiv.swap i j := by
  obtain ⟨a,ha⟩:=σ.surjective (τ i)
  --> a : α;  ha : σ a = τ i
  obtain ⟨b,hb⟩:=σ.surjective (τ j)
  --> b : α;  hb : σ b = τ j
  have A:a=i∨a=j := by by_contra! c;/-> c : a ≠ i ∧ a ≠ j  ⊢ False -/ exact c.1 (τ.injective ((h a c.2 c.1).symm.trans ha))
  have B:b=i∨b=j := by by_contra! c;/-> c : b ≠ i ∧ b ≠ j  ⊢ False -/ exact c.2 (τ.injective ((h b c.2 c.1).symm.trans hb))
  by_cases n:i=j
  --> n : i = j
  · left;ext k;/-> k : α  ⊢ τ k = σ k -/ by_cases u:k=j <;> simp_all
  --> n : ¬i = j
  rcases A with A|A <;> rcases B with B|B <;> rw [A] at ha <;> rw [B] at hb
  --> ha : σ i = τ i;  hb : σ i = τ j;  A : a = i;  B : b = i
  · exact (n (τ.injective (ha.symm.trans hb))).elim
  --> ha : σ i = τ i;  hb : σ j = τ j;  A : a = i;  B : b = j
  · left;ext k;by_cases u:k=i <;> by_cases v:k=j <;> simp_all
  --> ha : σ j = τ i;  hb : σ i = τ j;  A : a = j;  B : b = i
  · right;ext k;/-> k : α  ⊢ τ k = (σ * Equiv.swap i j) k -/ by_cases u:k=i <;> by_cases v:k=j <;> simp_all [Equiv.swap_apply_def]
  --> ha : σ j = τ i;  hb : σ j = τ j;  A : a = j;  B : b = j
  · exact (n (τ.injective (ha.symm.trans hb))).elim
section
variable (F:Facts)
include F
lemma ppp {a b} (h:a∈range 44) (k:b∈range 44):0<pp a b := by
  have p:=F.2.2.2.2.2.2.2.2.2.2.1
  --> p : ∀ a < 44, 0 < ex a
  exact add_pos (p a (mem_range.1 h)) (p b (mem_range.1 k))
lemma bm {a b} (h:a∈range 44) (k:b∈range 44) (y):bs a y*bs b y=KK a b*ga (pp a b) (vc (PP a b)) y := by
  rw [bs,bs,gm (ppp F h k),KK,nv];congr 2;ext k;simp [vc,PP,pp];/-> k : Fin 3  ⊢ (ex a + ex b)⁻¹ * (ex a * YY a ↑k) + (ex a + ex b)⁻¹ * (ex b * YY b ↑k) = (ex a * YY a ↑k + ex b * YY b ↑k) / (ex a + ex b) -/ ring
lemma om (i j y):ob i y*ob j y=∑a∈range 44,∑b∈range 44,RR i j a b*ga (pp a b) (vc (PP a b)) y := by
  rw [ob,ob,sum_mul_sum];refine sum_congr rfl fun a h=>sum_congr rfl fun b k=>?_
  --> a : ℕ;  h : a ∈ range 44;  b : ℕ;  k : b ∈ range 44
  --> ⊢ CC i a * bs a y * (CC j b * bs b y) = RR i j a b * ga (pp a b) (vc (PP a b)) y
  unfold RR;/-> ⊢ CC i a * bs a y * (CC j b * bs b y) = CC i a * CC j b * KK a b * ga (pp a b) (vc (PP a b)) y -/ linear_combination CC i a*CC j b*bm F h k y
lemma oi (i j) {w:Space→ℝ} {v:ℝ→Space→ℝ} (H:∀p,0<p→∀P,HI (fun y=>ga p P y*w y) (v p P)):HI (fun y=>ob i y*ob j y*w y) (∑a∈range 44,∑b∈range 44,RR i j a b*v (pp a b) (vc (PP a b))) :=
  (hs _ fun a h=>hs _ fun b k=>(H _ (ppp F h k) (vc (PP a b))).mul (RR i j a b)).to (fun y=>by rw [om F];simp only [sum_mul,mul_assoc]) rfl
lemma orth {i j} (a:i<6) (b:j<6):HI (fun y=>ob i y*ob j y) (if i=j then 1 else 0) := by
  have p:=F.2.2.2.2.2.2.2.2.2.2.2.1
  --> p : ∀ k < 7, ∀ i < 6, 0 < GG k i i
  have Z (k):k<7→∀i j,j<k→j< i→GG k i j=0 := by
    induction k with
    --> ⊢ 0 < 7 → ∀ (i j : ℕ), j < 0 → j < i → GG 0 i j = 0
    | zero=>simp
    | succ k I=>
      --> I : k < 7 → ∀ (i j : ℕ), j < k → j < i → GG k i j = 0
      --> ⊢ k + 1 < 7 → ∀ (i j : ℕ), j < k + 1 → j < i → GG (k + 1) i j = 0
      intro h i j a b
      --> a✝ : i✝ < 6;  b✝ : j✝ < 6;  h : k + 1 < 7;  a : j < k + 1;  b : j < i
      have e (c):CG (k+1) j c=CG k j c := by rw [CG];simp only [a,Nat.add_one_ne_zero];/-> ⊢ (if False then C0 j c else if True then CG (k + 1 - 1) j c else CG (k + 1 - 1) j c - ((∑ b ∈ range 44, ∑ c ∈ range 44, CG (k + 1 - 1) j b * CG (k + 1 - 1) (k + 1 - 1) c * SS b c) / ∑ b ∈ range 44, ∑ c ∈ range 44, CG (k + 1 - 1) (k + 1 - 1) b * CG (k + 1 - 1) (k + 1 - 1) c * SS b c) * CG (k + 1 - 1) (k + 1 - 1) c) = CG k j c -/ simp
      rw [GG];simp only [e];rw [gstep]
      --> ⊢ ∑ a ∈ range 44, ∑ b ∈ range 44, CG k i a * CG k j b * SS a b - (if i < k + 1 then 0 else GG k i k / GG k k k) * ∑ a ∈ range 44, ∑ b ∈ range 44, CG k k a * CG k j b * SS a b = 0
      change GG k i j-_*GG k k j=0
      --> ⊢ GG k i j - (if i < k + 1 then 0 else GG k i k / GG k k k) * GG k k j = 0
      by_cases c:j<k
      --> c : j < k
      · simp [I (by omega) i j c b,I (by omega) k j c c]
      --> c : ¬j < k
      · obtain rfl:j=k := by omega
        --> ⊢ GG j i j - (if i < j + 1 then 0 else GG j i j / GG j j j) * GG j j j = 0
        rw [if_neg (by omega),div_mul_cancel₀ _ (p j (by omega) j (by omega)).ne',sub_self]
  refine (oi F i j (w:=fun _=>1) (v:=fun p _=>ms p) fun p h P=>by simpa using gi h P).to (by simp) ?_
  --> ⊢ ∑ a ∈ range 44, ∑ b ∈ range 44, RR i j a b * ms (pp a b) = if i = j then 1 else 0
  trans GG 6 i j/(√(GG 6 i i)*√(GG 6 j j))
  --> ⊢ ∑ a ∈ range 44, ∑ b ∈ range 44, RR i j a b * ms (pp a b) = GG 6 i j / (√(GG 6 i i) * √(GG 6 j j))
  · rw [GG.eq_1 6 i j];simp only [sum_div];sc a;sc b;simp only [RR,CC,SS];/-> a : ℕ;  x✝¹ : a ∈ range 44;  b : ℕ;  x✝ : b ∈ range 44  ⊢ CG 6 i a / √(GG 6 i i) * (CG 6 j b / √(GG 6 j j)) * KK a b * ms (pp a b) = CG 6 i a * CG 6 j b * (KK a b * ms (pp a b)) / (√(GG 6 i i) * √(GG 6 j j)) -/ ring
  --> ⊢ GG 6 i j / (√(GG 6 i i) * √(GG 6 j j)) = if i = j then 1 else 0
  rcases lt_trichotomy i j with h|rfl|h
  --> h : i < j
  · rw [gs,Z 6 (by simp) j i a h];/-> ⊢ 0 / (√(GG 6 i i) * √(GG 6 j j)) = if i = j then 1 else 0 -/ simp [h.ne]
  --> b : i < 6  ⊢ GG 6 i i / (√(GG 6 i i) * √(GG 6 i i)) = if i = i then 1 else 0
  · have:=p 6 (by simp) i a;rw [mul_self_sqrt this.le];/-> this : 0 < GG 6 i i  ⊢ GG 6 i i / GG 6 i i = if i = i then 1 else 0 -/ simp [this.ne']
  --> h : j < i
  · rw [Z 6 (by simp) i j b h];simp [h.ne']
lemma oni (i j):Ni fun y=>oo i y*oo j y := by
  refine ⟨(orth F (by omega) (by omega)).1,∑a∈range 44,∑b∈range 44,‖RR (i.val%6) (j.val%6) a b‖,fun y=>?_⟩
  --> y : Space
  --> ⊢ ‖(fun y => oo i y * oo j y) y‖ ≤ ∑ a ∈ range 44, ∑ b ∈ range 44, ‖RR (↑i % 6) (↑j % 6) a b‖
  simp only [oo,om F];refine norm_sum_le_of_le _ fun a h=>norm_sum_le_of_le _ fun b k=>?_
  --> a : ℕ;  h : a ∈ range 44;  b : ℕ;  k : b ∈ range 44
  --> ⊢ ‖RR (↑i % 6) (↑j % 6) a b * ga (pp a b) (vc (PP a b)) y‖ ≤ ‖RR (↑i % 6) (↑j % 6) a b‖
  rw [norm_mul];/-> ⊢ ‖RR (↑i % 6) (↑j % 6) a b‖ * ‖ga (pp a b) (vc (PP a b)) y‖ ≤ ‖RR (↑i % 6) (↑j % 6) a b‖ -/ exact mul_le_of_le_one_right (norm_nonneg _) (gle (ppp F h k).le _ _)
lemma ov (i j Q):∫y,ob i y*ob j y/‖y-Q‖=∑a∈range 44,∑b∈range 44,RR i j a b*(ms (pp a b)*BB √(pp a b) (‖vc (PP a b)-Q‖^2)) :=
  (oi F i j (w:=fun y=>‖y-Q‖⁻¹) fun _ h P=>gc h P Q).2
lemma oj (i j k l):∫z,ob i z*ob j z*∫y,ob k y*ob l y/‖y-z‖=JJ i j k l := by
  simp only [JJ,EE,nv]
  --> ⊢ … = ∑ x ∈ range 44, ∑ x_1 ∈ range 44, RR i j x x_1 * ∑ x_2 ∈ range 44, ∑ x_3 ∈ range 44, RR k l x_2 x_3 * (ms (pp x_2 x_3) * (ms (pp x x_1) * BB (sb (pp x x_1) √(pp x_2 x_3)) (‖vc (PP x x_1) - vc (PP x_2 x_3)‖ ^ 2)))
  refine (oi F i j fun p h P=>(hs _ fun c u=>hs _ fun d v=>((gb h (sqrt_pos.2 (ppp F u v)) P (vc (PP c d))).mul (ms (pp c d))).mul (RR k l c d)).to (fun y=>?_) rfl).2
  --> p : ℝ;  h : 0 < p;  P y : Space
  --> ⊢ ∑ i ∈ range 44, ∑ i_1 ∈ range 44, RR k l i i_1 * (ms (pp i i_1) * (ga p P y * BB (√(pp i i_1)) (‖y - vc (PP i i_1)‖ ^ 2))) = ga p P y * ∫ (y_1 : Space), ob k y_1 * ob l y_1 / ‖y_1 - y‖
  simp only [ov F,mul_sum];sc a;sc b;rw [norm_sub_rev];/-> a : ℕ;  x✝¹ : a ∈ range 44;  b : ℕ;  x✝ : b ∈ range 44  ⊢ RR k l a b * (ms (pp a b) * (ga p P y * BB (√(pp a b)) (‖vc (PP a b) - y‖ ^ 2))) = ga p P y * (RR k l a b * (ms (pp a b) * BB (√(pp a b)) (‖vc (PP a b) - y‖ ^ 2))) -/ ring
lemma ot (i k):HI (fun y=>od i k y*od i k y) (TT i k) := by
  refine (hs _ fun a u=>hs _ fun b v=>(m3 (ppp F u v) (vc (PP a b)) (YY a k) (YY b k) k).mul (RR i i a b*(4*ex a*ex b))).to (fun y=>?_) rfl
  --> y : Space
  --> ⊢ ∑ i_1 ∈ range 44, ∑ i_2 ∈ range 44, RR i i i_1 i_2 * (4 * ex i_1 * ex i_2) * ((y.ofLp k - YY i_1 ↑k) * (y.ofLp k - YY i_2 ↑k) * ga (pp i_1 i_2) (vc (PP i_1 i_2)) y) = od i k y * od i k y
  rw [od,sum_mul_sum];refine sum_congr rfl fun a u=>sum_congr rfl fun b v=>?_
  --> a : ℕ;  u : a ∈ range 44;  b : ℕ;  v : b ∈ range 44
  --> ⊢ RR i i a b * (4 * ex a * ex b) * ((y.ofLp k - YY a ↑k) * (y.ofLp k - YY b ↑k) * ga (pp a b) (vc (PP a b)) y) = CC i a * (-2 * ex a * (y.ofLp k - YY a ↑k) * bs a y) * (CC i b * (-2 * ex b * (y.ofLp k - YY b ↑k) * bs b y))
  unfold RR;/-> ⊢ CC i a * CC i b * KK a b * (4 * ex a * ex b) * … = … -/ linear_combination -(CC i a*CC i b*4*ex a*ex b*(y k-YY a k)*(y k-YY b k))*bm F u v y
lemma o1 (i):∫y,oo i y*oo i y=1 := (orth F (by omega) (by omega)).2.trans (if_pos rfl)
lemma van (σ τ:Pm) (s:Finset (Fin 12)) (v:ℝ) (h:¬∀k∈s,σ k=τ k):sg σ*sg τ*(v*∏k∈s,∫y,oo (σ k) y*oo (τ k) y)=0 := by
  by_cases a:Sp σ;swap;/-> a : ¬Sp σ -/ simp [sg,a]
  --> a : Sp σ
  by_cases b:Sp τ;swap;/-> b : ¬Sp τ -/ simp [sg,b]
  --> b : Sp τ
  push Not at h;obtain ⟨k,m,n⟩:=h
  --> k : Fin 12;  m : k ∈ s;  n : σ k ≠ τ k
  rw [prod_eq_zero m];/-> ⊢ sg σ * sg τ * (v * 0) = 0 -/ simp
  --> ⊢ ∫ (y : Space), oo (σ k) y * oo (τ k) y = 0
  have:=a k;have:=b k
  --> this✝ : ↑(σ k) / 6 = ↑k / 6;  this : ↑(τ k) / 6 = ↑k / 6
  exact (orth F (by omega) (by omega)).2.trans (if_neg (by omega))
lemma sl1 (σ:Pm) (i) (v:Pm→ℝ):∑τ∈AP,sg σ*sg τ*(v τ*∏k∈univ.erase i,∫y,oo (σ k) y*oo (τ k) y)=sg σ^2*v σ := by
  rw [sum_eq_single_of_mem σ (ap _)]
  --> ⊢ sg σ * sg σ * (v σ * ∏ k ∈ univ.erase i, ∫ (y : Space), oo (σ k) y * oo (σ k) y) = sg σ ^ 2 * v σ
  · simp [o1 F,sq]
  --> ⊢ ∀ b ∈ AP, b ≠ σ → sg σ * sg b * (v b * ∏ k ∈ univ.erase i, ∫ (y : Space), oo (σ k) y * oo (b k) y) = 0
  refine fun τ _ n=>van F _ _ _ _ fun h=>n ?_
  --> τ : Pm;  x✝ : τ ∈ AP;  n : τ ≠ σ;  h : ∀ k ∈ univ.erase i, σ k = τ k  ⊢ τ = σ
  rcases two σ τ i i (fun k a _=>h k (by simp [a])) with e|e
  --> e : τ = σ
  · exact e
  --> e : τ = σ * Equiv.swap i i
  · rw [e,Equiv.swap_self];/-> ⊢ σ * Equiv.refl (Fin 12) = σ -/ rfl
lemma PN:HI (fun x=>Ps x^2) NN := by
  have:=dbl (f:=fun σ x=>∏k,oo (σ k) (x k)) (w:=fun _=>1) (u:=fun _=>1) (fun σ τ=>(p0 fun k=>(oni F (σ k) (τ k)).1).to (fun x=>by simp [prod_mul_distrib]) (mul_prod_erase _ _ (mem_univ 0)).symm) fun σ=>by rw [sl1 F,o1 F]
  --> this : HI (fun x => (∑ σ ∈ AP, sg σ * ∏ k, oo (σ k) (x k)) ^ 2 / 1) (∑ σ ∈ AP, sg σ ^ 2 * 1)
  simpa only [div_one,mul_one,Ps,NN] using this
lemma PV (A i):HI (fun x=>Ps x^2/‖x i-RN A‖) (∑σ∈AP,sg σ^2*VV ((σ i).val%6) A) := by
  refine dbl (fun σ τ=>(pn (fun k=>oni F (σ k) (τ k)) i (RN A)).to (fun x=>by rw [prod_mul_distrib]) rfl) fun σ=>?_
  --> σ : Pm
  --> ⊢ ∑ τ ∈ AP, sg σ * sg τ * ((∫ (y : Space), oo (σ i) y * oo (τ i) y / ‖y - RN A‖) * ∏ k ∈ univ.erase i, ∫ (y : Space), oo (σ k) y * oo (τ k) y) = sg σ ^ 2 * VV (↑(σ i) % 6) A
  rw [sl1 F];/-> ⊢ sg σ ^ 2 * ∫ (y : Space), oo (σ i) y * oo (σ i) y / ‖y - RN A‖ = sg σ ^ 2 * VV (↑(σ i) % 6) A -/ simp only [oo,ov F,VV,nv,RN]
omit F in
def JX (i j:Fin 12):=if i.val=j.val then 0 else JJ (i.val%6) (i.val%6) (j.val%6) (j.val%6)-if i.val/6=j.val/6 then JJ (i.val%6) (j.val%6) (j.val%6) (i.val%6) else 0
lemma PJ (i j):HI (fun x=>Ps x^2/‖x j-x i‖) (∑σ∈AP,sg σ^2*JX (σ i) (σ j)) := by
  by_cases n:i=j
  --> n : i = j
  · simp [n,JX,HI]
  --> n : ¬i = j
  refine dbl (fun σ τ=>(p2 (fun k=>oni F (σ k) (τ k)) i j n).to (fun x=>by rw [prod_mul_distrib]) rfl) fun σ=>?_
  --> σ : Pm
  --> ⊢ ∑ τ ∈ AP, sg σ * sg τ * ((∫ (z : Space), oo (σ i) z * oo (τ i) z * ∫ (y : Space), oo (σ j) y * oo (τ j) y / ‖y - z‖) * ∏ k ∈ (univ.erase i).erase j, ∫ (y : Space), oo (σ k) y * oo (τ k) y) = sg σ ^ 2 * JX (σ i) (σ j)
  rw [sum_eq_add_of_mem σ (σ*Equiv.swap i j) (ap _) (ap _) (by simp [n])]
  · rw [prod_eq_one fun _ _=>o1 F _,prod_eq_one,sgx σ n]
    --> ⊢ sg σ * sg σ * ((∫ (z : Space), oo (σ i) z * oo (σ i) z * ∫ (y : Space), oo (σ j) y * oo (σ j) y / ‖y - z‖) * 1) + (if ↑(σ i) / 6 = ↑(σ j) / 6 then -sg σ ^ 2 else 0) * ((∫ (z : Space), oo (σ i) z * oo ((σ * Equiv.swap i j) i) z * ∫ (y : Space), oo (σ j) y * oo ((σ * Equiv.swap i j) j) y / ‖y - z‖) * 1) = sg σ ^ 2 * JX (σ i) (σ j)
    · simp only [oo,oj F,JX,Fin.val_inj,σ.injective.eq_iff,n,if_false,Equiv.Perm.mul_apply,Equiv.swap_apply_left,Equiv.swap_apply_right]
      --> ⊢ sg σ * sg σ * (JJ (↑(σ i) % 6) (↑(σ i) % 6) (↑(σ j) % 6) (↑(σ j) % 6) * 1) + … * (JJ (↑(σ i) % 6) (↑(σ j) % 6) (↑(σ j) % 6) (↑(σ i) % 6) * 1) = sg σ ^ 2 * (JJ (↑(σ i) % 6) (↑(σ i) % 6) (↑(σ j) % 6) (↑(σ j) % 6) - if ↑(σ i) / 6 = ↑(σ j) / 6 then JJ (↑(σ i) % 6) (↑(σ j) % 6) (↑(σ j) % 6) (↑(σ i) % 6) else 0)
      split_ifs <;> ring
    --> ⊢ ∀ x ∈ (univ.erase i).erase j, ∫ (y : Space), oo (σ x) y * oo ((σ * Equiv.swap i j) x) y = 1
    · intro k m;simp only [mem_erase] at m
      --> k : Fin (11 + 1);  m : k ≠ j ∧ k ≠ i ∧ k ∈ univ
      --> ⊢ ∫ (y : Space), oo (σ k) y * oo ((σ * Equiv.swap i j) k) y = 1
      rw [Equiv.Perm.mul_apply,Equiv.swap_apply_of_ne_of_ne m.2.1 m.1,o1 F]
  --> ⊢ ∀ c ∈ AP, c ≠ σ ∧ c ≠ σ * Equiv.swap i j → sg σ * sg c * ((∫ (z : Space), oo (σ i) z * oo (c i) z * ∫ (y : Space), oo (σ j) y * oo (c j) y / ‖y - z‖) * ∏ k ∈ (univ.erase i).erase j, ∫ (y : Space), oo (σ k) y * oo (c k) y) = 0
  · exact fun τ _ m=>van F _ _ _ _ fun h=>not_or.2 m (two σ τ i j fun k a b=>h k (by simp [a,b]))
lemma PT (i k):HI (fun x=>fderiv ℝ Ps x (dr i k)^2) (∑σ∈AP,sg σ^2*TT ((σ i).val%6) k) := by
  let f (σ:Pm) (x:Cf):=od ((σ i).val%6) k (x i)*∏j∈univ.erase i,oo (σ j) (x j)
  have I (a b):Integrable fun y=>od a k y*od b k y := by
    have this (a):MemLp (od a k) 2 volume := (memLp_two_iff_integrable_sq (Continuous.aestronglyMeasurable (by unfold od bs ga;fun_prop))).2 (by simpa only [sq] using (ot F a k).1)
    exact (this a).integrable_mul (this b)
  refine (dbl (f:=f) (w:=fun _=>1) (fun σ τ=>(p1 (fun j=>(oni F (σ j) (τ j)).1) i (hi (I ((σ i).val%6) ((τ i).val%6)))).to (fun x=>?_) rfl) fun σ=>?_).to (fun x=>?_) rfl
  --> σ τ : Pm;  x : Fin 12 → Space
  --> ⊢ od (↑(σ i) % 6) k (x i) * od (↑(τ i) % 6) k (x i) * ∏ k ∈ univ.erase i, oo (σ k) (x k) * oo (τ k) (x k) = f σ x * f τ x / 1
  · simp only [f,prod_mul_distrib];/-> ⊢ … * ((∏ x_1 ∈ univ.erase i, oo (σ x_1) (x x_1)) * ∏ x_1 ∈ univ.erase i, oo (τ x_1) (x x_1)) = (od (↑(σ i) % 6) k (x i) * ∏ x_1 ∈ univ.erase i, oo (σ x_1) (x x_1)) * (od (↑(τ i) % 6) k (x i) * ∏ x_1 ∈ univ.erase i, oo (τ x_1) (x x_1)) / 1 -/ ring
  --> σ : Pm
  --> ⊢ ∑ τ ∈ AP, sg σ * sg τ * ((∫ (x : Space), od (↑(σ i) % 6) k x * od (↑(τ i) % 6) k x) * ∏ k ∈ univ.erase i, ∫ (y : Space), oo (σ k) y * oo (τ k) y) = sg σ ^ 2 * TT (↑(σ i) % 6) ↑k
  · rw [sl1 F,(ot F _ _).2]
  --> x : Cf  ⊢ (∑ σ ∈ AP, sg σ * f σ x) ^ 2 / 1 = (fderiv ℝ Ps x) (dr i k) ^ 2
  rw [div_one];refine congrArg (·^2) (HasDerivAt.unique ?_ ((pss.differentiable (by simp) x).hasFDerivAt.hasLineDerivAt (dr i k)))
  --> ⊢ HasDerivAt (fun t => Ps (x + t • dr i k)) (∑ σ ∈ AP, sg σ * f σ x) 0
  refine HasDerivAt.fun_sum fun σ _=>HasDerivAt.const_mul _ ?_
  --> σ : Pm;  x✝ : σ ∈ AP  ⊢ HasDerivAt (fun t => ∏ k_1, oo (σ k_1) ((x + t • dr i k) k_1)) (f σ x) 0
  refine ((odd _ k (x i)).mul_const _).congr_of_eventuallyEq (.of_forall fun t=>?_)
  --> t : ℝ
  --> ⊢ … t = (fun y => ob (↑(σ i) % 6) (x i + y • EuclideanSpace.single k 1) * ∏ j ∈ univ.erase i, oo (σ j) (x j)) t
  dsimp only;rw [←mul_prod_erase _ _ (mem_univ i)]
  --> ⊢ oo (σ i) ((x + t • dr i k) i) * ∏ x_1 ∈ univ.erase i, oo (σ x_1) ((x + t • dr i k) x_1) = ob (↑(σ i) % 6) (x i + t • EuclideanSpace.single k 1) * ∏ j ∈ univ.erase i, oo (σ j) (x j)
  exact congrArg₂ _ (by simp [dr,oo]) (prod_congr rfl fun j m=>by simp [dr,ne_of_mem_erase m])
lemma upp:∃φ,Mo.IsState φ∧Mo.energy φ< -24.0016 := by
  have V:=hp (PN F) (PV F) (PJ F)
  --> V : HI (fun x => Mo.potential x * Ps x ^ 2) ((∑ i, ∑ j, ∑ σ ∈ AP, sg σ ^ 2 * JX (σ i) (σ j)) / 2 - ∑ A ∈ range 6, ZZ A * ∑ i, ∑ σ ∈ AP, sg σ ^ 2 * VV (↑(σ i) % 6) A + nn * NN)
  refine cut pss pau (by rw [(PN F).2];exact np) (fun i k=>(PT F i k).1) V.1 ?_
  --> ⊢ En Ps < -24.0016 * ∫ (x : Cf), Ps x ^ 2
  rw [En,V.2,(PN F).2,av2,sum_comm]
  --> ⊢ (∑ y, ∑ x, ∫ (x_1 : Cf), (fderiv ℝ Ps x_1) (dr x y) ^ 2) / 2 + ((NN * ∑ i, ∑ j, JX i j) / 2 - ∑ A ∈ range 6, ZZ A * ∑ i, ∑ σ ∈ AP, sg σ ^ 2 * VV (↑(σ i) % 6) A + nn * NN) < -24.0016 * NN
  have a (k):=av fun i=>TT (i.val%6) k
  --> a : ∀ (k : ℕ), ∑ i, ∑ σ ∈ AP, sg σ ^ 2 * TT (↑(σ i) % 6) k = NN * ∑ i, TT (↑i % 6) k
  have b (k):=av fun i=>VV (i.val%6) k
  --> b : ∀ (k : ℕ), ∑ i, ∑ σ ∈ AP, sg σ ^ 2 * VV (↑(σ i) % 6) k = NN * ∑ i, VV (↑i % 6) k
  simp only [(PT F _ _).2,a,b,mul_left_comm (ZZ _) NN,←mul_sum]
  --> ⊢ (NN * ∑ i, ∑ i_1, TT (↑i_1 % 6) ↑i) / 2 + ((NN * ∑ i, ∑ j, JX i j) / 2 - NN * ∑ i ∈ range 6, ZZ i * ∑ i_1, VV (↑i_1 % 6) i + nn * NN) < -24.0016 * NN
  have h:=mul_lt_mul_of_pos_left F.2.2.2.2.2.2.2.2.2.2.2.2.1 np
  --> h : NN * ((∑ k ∈ range 3, ∑ i ∈ range 12, TT (i % 6) k) / 2 - ∑ A ∈ range 6, ZZ A * ∑ i ∈ range 12, VV (i % 6) A + (∑ i ∈ range 12, ∑ j ∈ range 12, if i = j then 0 else JJ (i % 6) (i % 6) (j % 6) (j % 6) - if i / 6 = j / 6 then JJ (i % 6) (j % 6) (j % 6) (i % 6) else 0) / 2 + nn) < NN * -24.0016
  simp only [sum_range,JX] at h ⊢;linarith
end
theorem main : Facts → Claim (-40.3449) ∧ ¬Claim (-24.0016) := by
  intro F
  --> F : Facts
  obtain ⟨φ,S,h⟩:=upp F
  --> φ : (Fin 12 → Space) → ℝ;  S : Mo.IsState φ;  h : Mo.energy φ < -24.0016
  have L:∀e∈Mo.energy '' {ψ|Mo.IsState ψ},-40.3449≤e := by rintro _ ⟨ψ,s,rfl⟩;/-> ψ : (Fin 12 → Space) → ℝ;  s : ψ ∈ {ψ | Mo.IsState ψ}  ⊢ -40.3449 ≤ Mo.energy ψ -/ exact low F s
  exact ⟨le_csInf ⟨_,φ,S,rfl⟩ L,not_le.2 ((csInf_le ⟨_,L⟩ ⟨φ,S,rfl⟩).trans_lt h)⟩
```
